# A droplet of seven electrons and six holes: bounds proved in Lean

## Problem

I want rigorous lower and upper bounds on the lowest energy of seven electrons and six holes. The carriers move in three dimensions, in a semiconductor with isotropic parabolic bands, and interact only by Coulomb forces. The unit is the electron's effective hartree, and the ratio of a hole's mass to an electron's is 10. Counting spins, valleys and bands, an electron has 2 internal states and a hole has 2. The Lean file below treats them all as spin projections, and shares the carriers evenly among them, which loses no energy level. The lowest energy is the infimum of the spectrum, whether or not the particles stay together.

## Result

The exact value is between -6.1181 and -2.93903. The bounds differ by 52% of the size of the lower one.

## The claim in Lean 4

```lean
import Mathlib

open MeasureTheory

abbrev Space := EuclideanSpace ℝ (Fin 3)

/-- `N` quantum particles: their masses, their potential energy, and a condition on their wave function. -/
structure Particles (N : ℕ) where
  mass : Fin N → ℝ
  potential : (Fin N → Space) → ℝ
  Allowed : ((Fin N → Space) → ℝ) → Prop

def Particles.IsState {N : ℕ} (S : Particles N) (ψ : (Fin N → Space) → ℝ) : Prop :=
  ContDiff ℝ (⊤ : ℕ∞) ψ ∧ HasCompactSupport ψ ∧ S.Allowed ψ ∧ ∫ x, ψ x ^ 2 = 1

noncomputable def kinetic {N : ℕ} (mass : Fin N → ℝ) (ψ : (Fin N → Space) → ℝ)
    (x : Fin N → Space) : ℝ :=
  ∑ i, ∑ k, fderiv ℝ ψ x (Pi.single i (EuclideanSpace.single k 1)) ^ 2 / (2 * mass i)

noncomputable def Particles.energy {N : ℕ} (S : Particles N) (ψ : (Fin N → Space) → ℝ) : ℝ :=
  ∫ x, (kinetic S.mass ψ x + S.potential x * ψ x ^ 2)

noncomputable def Particles.groundEnergy {N : ℕ} (S : Particles N) : ℝ :=
  sInf (S.energy '' {ψ | S.IsState ψ})

/-- The Pauli principle for electrons, of which the first `up` have spin up and the rest spin down. -/
def Pauli {N : ℕ} (up : ℕ) (ψ : (Fin N → Space) → ℝ) : Prop :=
  ∀ i j : Fin N, i ≠ j → (i.val < up ↔ j.val < up) → ∀ x, ψ (x ∘ Equiv.swap i j) = -ψ x

/-- The Coulomb energy of electrons at `x`, among nuclei given as (charge, position). -/
noncomputable def coulomb {N : ℕ} (nuclei : List (ℝ × Space)) (x : Fin N → Space) : ℝ :=
  ∑ i, ((∑ j ∈ Finset.Iio i, 1 / ‖x i - x j‖) - (nuclei.map fun n => n.1 / ‖x i - n.2‖).sum)

/-- The Coulomb repulsion of the nuclei, with each pair counted once. -/
noncomputable def nuclearRepulsion : List (ℝ × Space) → ℝ
  | [] => 0
  | n :: rest => (rest.map fun m => n.1 * m.1 / ‖n.2 - m.2‖).sum + nuclearRepulsion rest

/-- `N` electrons, `up` of them with spin up, among fixed nuclei. -/
noncomputable def molecule (N up : ℕ) (nuclei : List (ℝ × Space)) : Particles N where
  mass _ := 1
  potential x := coulomb nuclei x + nuclearRepulsion nuclei
  Allowed := Pauli up

/-- The same particles, with a further condition on their wave function. -/
def Particles.restrict {N : ℕ} (S : Particles N) (P : ((Fin N → Space) → ℝ) → Prop) : Particles N :=
  { S with Allowed := fun ψ => S.Allowed ψ ∧ P ψ }

/-- The same particles, with `V` added to their potential energy. -/
def Particles.perturb {N : ℕ} (S : Particles N) (V : (Fin N → Space) → ℝ) : Particles N :=
  { S with potential := fun x => S.potential x + V x }

/-- The energy levels, by the min-max principle. They are counted from 0, with multiplicity. -/
noncomputable def Particles.level {N : ℕ} (S : Particles N) (k : ℕ) : ℝ :=
  sInf {E | ∃ ψ : Fin (k + 1) → (Fin N → Space) → ℝ, ∀ c : Fin (k + 1) → ℝ, ∑ a, c a ^ 2 = 1 →
    S.IsState (∑ a, c a • ψ a) ∧ S.energy (∑ a, c a • ψ a) ≤ E}

noncomputable def mean {N : ℕ} (f ψ : (Fin N → Space) → ℝ) : ℝ :=
  ∫ x, f x * ψ x ^ 2

/-- The value of `A` in the ground state, or its least value if there are several: the lower limit of
`A ψ` as the energy of `ψ` tends to the lowest. -/
noncomputable def Particles.groundValue {N : ℕ} (S : Particles N) (A : ((Fin N → Space) → ℝ) → ℝ) : ℝ :=
  sSup {a | ∃ ε > 0, ∀ ψ, S.IsState ψ → S.energy ψ ≤ S.groundEnergy + ε → a ≤ A ψ}

/-- Moving point charges, among any fixed nuclei. Particles with the same label are identical and have
the same spin projection. They are bosons if that label is in `bosons`, and otherwise fermions. -/
noncomputable def moving (N : ℕ) (mass charge : Fin N → ℝ) (label : Fin N → ℕ) (bosons : List ℕ)
    (fixed : List (ℝ × Space)) : Particles N where
  mass := mass
  potential x := (∑ i, ((∑ j ∈ Finset.Iio i, charge i * charge j / ‖x i - x j‖) +
    (fixed.map fun n => charge i * n.1 / ‖x i - n.2‖).sum)) + nuclearRepulsion fixed
  Allowed ψ := ∀ i j, i ≠ j → label i = label j →
    ∀ x, ψ (x ∘ Equiv.swap i j) = if label i ∈ bosons then ψ x else -ψ x

noncomputable def particles : Particles 13 :=
  moving 13
    (mass := ![1, 1, 1, 1, 1, 1, 1, 10, 10, 10, 10, 10, 10])
    (charge := ![-1, -1, -1, -1, -1, -1, -1, 1, 1, 1, 1, 1, 1])
    (label := ![0, 0, 0, 0, 1, 1, 1, 2, 2, 2, 3, 3, 3])
    (bosons := []) (fixed := [])

noncomputable def quantity : ℝ :=
  particles.groundEnergy

def Claim (bound : ℝ) : Prop :=
  bound ≤ quantity
```

## Numerical facts

These assertions were checked in ball arithmetic. The proof assumes them, as the proposition `Facts` about exact real numbers, with their definitions in the namespace `Numerics`. A body of `...` stands for an array in the certificate.

```python
# Left out here: 46 repetitive lines, which define qm_cell, qm_below_gaussian, qm_below_shell, qm_below_soft, qm_below_power, qm_below_poles, qm_avg_inv, qm_avg_inv_sq, qm_avg_sq_div, qm_avg_inv_inv, qm_eliminate.

def nd(i: Nat, m: Nat) -> Real:
    return pi*(i+1/2)/m
def cz(f: Real) -> Real:
    return (1-cos(f))/2
def win(L: Nat, p: Nat) -> Real:
    return sin(pi*(p+1)/(L+1))**2
def lam(L: Nat, k: Nat) -> Real:
    return sum((win(L,p)*win(L,q) if p==q+k else 0) for p in range(L) for q in range(L))
def dct(m: Nat, k: Nat, i: Nat) -> Real:
    return (1 if k==0 else 2)/m*cos(k*nd(i,m))

def cod(i: Nat, k: Nat) -> Real: ...
@table(100000)
def co(i: Nat) -> Real:
    return cod(i,0)+cod(i,1)+cod(i,2)
def kap(a: Nat, b: Nat) -> Real: ...
def en(a: Nat, b: Nat) -> Real: ...
def g0(a: Nat, b: Nat) -> Real: ...
def yc(a: Nat, b: Nat, k: Nat) -> Real: ...
def kc(i: Nat, j: Nat) -> Real: ...
def p1(o: Nat, n: Nat, x: Real) -> Real:
    return 0 if n==0 else co(o)+x*p1(o+1,n-1,x)
def qo(a: Nat, l: Nat, i: Nat, j: Nat) -> Nat:
    return ((a*6+l)*80+i)*80+j
def qi(b: Nat, f: Nat, m: Nat) -> Nat:
    return (b*5+f)*8+m
def qk(a: Nat, b: Nat, d: Nat, l: Nat, f: Nat, g: Nat, r: Real, s: Real) -> Real:
    return sum(r**m*p1(qo(a,l,qi(b,f,m),qi(d,g,0)),8,s) for m in range(8))
def mo(i: Nat, j: Nat, k: Nat, r: Real, s: Real, c: Real) -> Real:
    return r**i*s**j*c**k
def QA0(a: Nat, b: Nat, d: Nat, r: Real, s: Real, c: Real) -> Real:
    return ((1/1)*mo(0,0,0,r,s,c))*qk(a,b,d,0,0,0,r,s)+((1/1)*mo(0,0,1,r,s,c))*qk(a,b,d,1,0,0,r,s)+((-1/3)*mo(2,2,0,r,s,c)+(1/1)*mo(0,0,2,r,s,c))*qk(a,b,d,2,0,0,r,s)+((-3/5)*mo(2,2,1,r,s,c)+(1/1)*mo(0,0,3,r,s,c))*qk(a,b,d,4,0,0,r,s)+((3/35)*mo(4,4,0,r,s,c)+(-6/7)*mo(2,2,2,r,s,c)+(1/1)*mo(0,0,4,r,s,c))*qk(a,b,d,5,0,0,r,s)
# Left out here: 50 repetitive lines, which define QA1, QA2, QA3, QA4, QA5, QA6, QA7, QA8, QA9, QA10, QA11, QA12 and more.

def QA(a: Nat, b: Nat, d: Nat, t: Nat, r: Real, s: Real, c: Real) -> Real:
    return QA0(a,b,d,r,s,c) if t==0 else QA1(a,b,d,r,s,c) if t==1 else QA2(a,b,d,r,s,c) if t==2 else QA3(a,b,d,r,s,c) if t==3 else QA4(a,b,d,r,s,c) if t==4 else QA5(a,b,d,r,s,c) if t==5 else QA6(a,b,d,r,s,c) if t==6 else QA7(a,b,d,r,s,c) if t==7 else QA8(a,b,d,r,s,c) if t==8 else QA9(a,b,d,r,s,c) if t==9 else QA10(a,b,d,r,s,c) if t==10 else QA11(a,b,d,r,s,c) if t==11 else QA12(a,b,d,r,s,c) if t==12 else QA13(a,b,d,r,s,c) if t==13 else QA14(a,b,d,r,s,c) if t==14 else QA15(a,b,d,r,s,c) if t==15 else QA16(a,b,d,r,s,c) if t==16 else QA17(a,b,d,r,s,c) if t==17 else QA18(a,b,d,r,s,c) if t==18 else QA19(a,b,d,r,s,c) if t==19 else QA20(a,b,d,r,s,c) if t==20 else QA21(a,b,d,r,s,c) if t==21 else QA22(a,b,d,r,s,c) if t==22 else QA23(a,b,d,r,s,c) if t==23 else QA24(a,b,d,r,s,c) if t==24 else QA25(a,b,d,r,s,c)
def im(t: Nat) -> Nat:
    return 0 if t==0 else 0 if t==1 else 1 if t==2 else 1 if t==3 else 0 if t==4 else 0 if t==5 else 1 if t==6 else 1 if t==7 else 0 if t==8 else 2 if t==9 else 2 if t==10 else 0 if t==11 else 1 if t==12 else 2 if t==13 else 4 if t==14 else 4 if t==15 else 0 if t==16 else 4 if t==17 else 5 if t==18 else 3 if t==19 else 1 if t==20 else 3
def jm(t: Nat) -> Nat:
    return 0 if t==0 else 1 if t==1 else 1 if t==2 else 2 if t==3 else 4 if t==4 else 6 if t==5 else 4 if t==6 else 6 if t==7 else 2 if t==8 else 4 if t==9 else 6 if t==10 else 3 if t==11 else 3 if t==12 else 3 if t==13 else 4 if t==14 else 6 if t==15 else 5 if t==16 else 5 if t==17 else 6 if t==18 else 4 if t==19 else 5 if t==20 else 5
def ZA(a: Nat, b: Nat, d: Nat, t: Nat, r: Real) -> Real:
    return p1(77000+((a*4+b*2+d)*32+t)*13,13,r) if t<4 or t==22 or t==24 else 0
def sm(a: Nat) -> Real:
    return 0.7071 if a==0 else 0.2236
def eb(j: Nat) -> Nat:
    return 0 if j==0 else j+1
def gp(a: Nat, b: Nat, d: Nat, i: Nat, j: Nat, w: Real) -> Real:
    return p1(81000+(((a*4+b*2+d)*11+i)*11+j)*11,11-i-j,w)
def dv(i: Nat, r: Real) -> Real:
    return r**i*((1-r)*(3-r)+i*(1-r)**2)
def GA(a: Nat, b: Nat, d: Nat, t: Nat, r: Real, s: Real, w: Real, c: Real) -> Real:
    return sm(a)*sum((dv(i,r)*s**eb(j)+eb(j)*r**i*s**(j-1)*(1-s)**2*c)*gp(a,b,d,i,j,w) for i in range(11) for j in range(11-i)) if t==0 else sum(2*r**i*s**eb(j)*gp(a,b,d,i,j,w) for i in range(11) for j in range(11-i)) if t==1 else 0
def TA(a: Nat, b: Nat, d: Nat, t: Nat, r: Real, s: Real, w: Real, c: Real) -> Real:
    return ZA(a,b,d,t,r)+GA(a,b,d,t,r,s,w,c)-QA(a,b,d,t,r,s,c)
def ta(x: Real, y: Real) -> Real:
    return x*(1-y)
def rb(x: Real, y: Real) -> Real:
    return 1-(1-x)*(1-y)
def DD(x: Real, y: Real, z: Real) -> Real:
    return 1+z*ta(x,y)
def XX(x: Real, y: Real, z: Real) -> Real:
    return (1/2)*ta(x,y)*(1-z**2)-rb(x,y)*z
def hh(x: Real, y: Real, z: Real) -> Real:
    return sum(x**i*y**j*p1(92000+(i*3+j)*6,6,z) for i in range(3) for j in range(3))
def pm(p: Nat, m: Nat) -> Nat:
    return p//2 if m==0 else (p//2+(1+p%2)*m)%3
def RR(k: Nat, x: Real, y: Real, z: Real) -> Real:
    return 1-(1-x)*(1-y)/DD(x,y,z) if k==0 else rb(x,y) if k==1 else x
def CC(k: Nat, x: Real, y: Real, z: Real) -> Real:
    return x*XX(x,y,z) if k==0 else x*(ta(x,y)-XX(x,y,z))/DD(x,y,z) if k==1 else (rb(x,y)**2-ta(x,y)*XX(x,y,z))/DD(x,y,z)
def UU(k: Nat, c: Nat, x: Real, y: Real, z: Real) -> Real:
    return (XX(x,y,z)-ta(x,y) if c==0 else hh(x,y,z))/DD(x,y,z) if k==0 else (XX(x,y,z) if c==0 else hh(x,y,z)) if k==1 else x if c==0 else 0
def VV(i: Nat, j: Nat, c: Nat, x: Real, y: Real, z: Real) -> Real:
    return (1 if i<j else -1)*UU(3-i-j,c,x,y,z)
def LL(p: Nat, m: Nat, v: Nat, x: Real, y: Real, z: Real) -> Real:
    return (1 if v==0 else 0) if m==0 else VV(pm(p,0),pm(p,(m+2)//3),(v-1)//3,x,y,z) if v==1+pm(p,(m+2)%3) or v==4+pm(p,(m+2)%3) else 0
def ty(T: Nat, i: Nat) -> Nat:
    return T//4 if i==0 else T//2%2 if i==1 else T%2
def AA(T: Nat, p: Nat, t: Nat, x: Real, y: Real, z: Real) -> Real:
    return TA(ty(T,pm(p,0)),ty(T,pm(p,1)),ty(T,pm(p,2)),t,RR(pm(p,2),x,y,z),RR(pm(p,1),x,y,z),RR(pm(p,0),x,y,z),CC(pm(p,0),x,y,z))
def tx(e: Nat) -> Nat:
    return 0 if e<1 else 1 if e<3 else 2 if e<6 else 3 if e<10 else 4 if e<15 else 5 if e<21 else 6
def tz(e: Nat) -> Nat:
    return e-tx(e)*(tx(e)+1)//2
def MB(T: Nat, u: Nat, v: Nat, x: Real, y: Real, z: Real) -> Real:
    return sum((AA(T,p,22+t,x,y,z) if u==pm(p,t//2) and v==pm(p,t%2*2) else 0) for p in range(6) for t in range(4))
def MA(T: Nat, u: Nat, v: Nat, x: Real, y: Real, z: Real) -> Real:
    return sum(LL(p,im(t),u,x,y,z)*AA(T,p,t,x,y,z)*LL(p,jm(t),v,x,y,z) for p in range(6) for t in range(22))+(MB(T,(u+2)%3,(v+2)%3,x,y,z) if 0<u and (u+2)//3==(v+2)//3 else 0)
def EN(T: Nat, e: Nat, x: Real, y: Real, z: Real) -> Real:
    return MA(T,tx(e),tz(e),x,y,z)+(MA(T,tz(e),tx(e),x,y,z) if tz(e)<tx(e) else 0) if e<28 else MB(T,tx(e-28),tz(e-28),x,y,z)+(MB(T,tz(e-28),tx(e-28),x,y,z) if tz(e-28)<tx(e-28) else 0) if e<34 else hh(x,y,z)**2-rb(x,y)**2+XX(x,y,z)**2
def cn(a: Nat) -> Real:
    return 7 if a==0 else 6
def c3(a: Nat, b: Nat, d: Nat) -> Real:
    return cn(d)-(1 if a==d else 0)-(1 if b==d else 0)
def g1(a: Nat, b: Nat, i: Nat) -> Real:
    return co(93000+(a*2+b)*27+i)
def PG(a: Nat, b: Nat, t: Nat, r: Real) -> Real:
    return sm(a)*sum(g1(a,b,i)*dv(i,r) for i in range(27)) if t==0 else sum(g1(a,b,i)*2*r**i for i in range(27)) if t==1 else 0
def PC(a: Nat, b: Nat, t: Nat, r: Real) -> Real:
    return PG(a,b,t,r)-QA(a,b,b,t,r,r,r**2)-sum(c3(a,b,d)*ZA(a,b,d,t,r) for d in range(2))
def PE0(a: Nat, b: Nat, r: Real) -> Real:
    return 0+r**0*PC(a,b,0,r)-en(a,b)+r**0*PC(b,a,0,r)-en(b,a)
def PE1(a: Nat, b: Nat, r: Real) -> Real:
    return 0+r**1*PC(a,b,1,r)+r**1*PC(a,b,4,r)+2*g0(a,b)-r**1*PC(b,a,5,r)-r**1*PC(b,a,8,r)-r**1*PC(b,a,11,r)-r**1*PC(b,a,16,r)
def PE2(a: Nat, b: Nat, r: Real) -> Real:
    return 0+r**2*PC(a,b,2,r)+r**2*PC(a,b,6,r)+r**2*PC(a,b,14,r)+PC(a,b,22,r)+kap(a,b)+r**2*PC(b,a,10,r)+r**2*PC(b,a,13,r)+r**2*PC(b,a,18,r)+r**2*PC(b,a,21,r)+PC(b,a,25,r)
def PE3(a: Nat, b: Nat, r: Real) -> Real:
    return 0+r**1*PC(a,b,5,r)+r**1*PC(a,b,8,r)+r**1*PC(a,b,11,r)+r**1*PC(a,b,16,r)-r**1*PC(b,a,1,r)-r**1*PC(b,a,4,r)-2*g0(b,a)
def PE4(a: Nat, b: Nat, r: Real) -> Real:
    return 0+r**2*PC(a,b,3,r)+r**2*PC(a,b,7,r)+r**2*PC(a,b,9,r)+r**2*PC(a,b,12,r)+r**2*PC(a,b,15,r)+r**2*PC(a,b,17,r)+r**2*PC(a,b,19,r)+r**2*PC(a,b,20,r)+PC(a,b,23,r)+PC(a,b,24,r)+r**2*PC(b,a,3,r)+r**2*PC(b,a,7,r)+r**2*PC(b,a,9,r)+r**2*PC(b,a,12,r)+r**2*PC(b,a,15,r)+r**2*PC(b,a,17,r)+r**2*PC(b,a,19,r)+r**2*PC(b,a,20,r)+PC(b,a,23,r)+PC(b,a,24,r)
def PE5(a: Nat, b: Nat, r: Real) -> Real:
    return 0+r**2*PC(a,b,10,r)+r**2*PC(a,b,13,r)+r**2*PC(a,b,18,r)+r**2*PC(a,b,21,r)+PC(a,b,25,r)+r**2*PC(b,a,2,r)+r**2*PC(b,a,6,r)+r**2*PC(b,a,14,r)+PC(b,a,22,r)+kap(b,a)
def PE6(a: Nat, b: Nat, r: Real) -> Real:
    return 0+PC(a,b,22,r)+kap(a,b)+PC(b,a,25,r)
def PE7(a: Nat, b: Nat, r: Real) -> Real:
    return 0+PC(a,b,23,r)+PC(a,b,24,r)+PC(b,a,23,r)+PC(b,a,24,r)
def PE8(a: Nat, b: Nat, r: Real) -> Real:
    return 0+PC(a,b,25,r)+PC(b,a,22,r)+kap(b,a)
def yy(a: Nat, b: Nat, f: Real) -> Real:
    return sum(yc(a,b,k)*cos(k*f) for k in range(160))
def PE(a: Nat, b: Nat, e: Nat, f: Real) -> Real:
    return PE0(a,b,cz(f))+yy(a,b,f) if e==0 else PE1(a,b,cz(f)) if e==1 else PE2(a,b,cz(f)) if e==2 else PE3(a,b,cz(f)) if e==3 else PE4(a,b,cz(f)) if e==4 else PE5(a,b,cz(f)) if e==5 else PE6(a,b,cz(f)) if e==6 else PE7(a,b,cz(f)) if e==7 else PE8(a,b,cz(f))
def ws(i: Nat) -> Real:
    return 0.04*3**i
@table(2,2,100)
def kw(a: Nat, b: Nat, k: Nat) -> Real:
    return kc(a*10+k//10,b*10+k%10)/sqrt(ws(k//10)+ws(k%10))**3
@table(100)
def ka(k: Nat) -> Real:
    return 1/(ws(k//10)+ws(k%10))
def cq(a: Nat, b: Nat) -> Real:
    return (1 if a==b else -1)+2*sm(a)*g0(a,b)+2*sm(b)*g0(b,a)
assert all(psd(80, lambda i,j: co(qo(a,l,i,j))) for a in range(2) for l in range(6))
assert psd(20, lambda i,j: kc(i,j))
assert all(sum(cn(b)*kap(a,b) for b in range(2))-kap(a,a)<=1 for a in range(2))
assert all(0<=cq(a,b) for a in range(2) for b in range(2))
EE = sum(cn(a)*(sum(cn(b)*en(a,b) for b in range(2))-en(a,a)-sum(kw(a,a,k) for k in range(100))) for a in range(2))

@table(43)
def la1(k: Nat) -> Real:
    return lam(213,k)
@table(43,43)
def dc1(k: Nat, i: Nat) -> Real:
    return dct(43,k,i)
@table(128,43)
def cs1(j: Nat, k: Nat) -> Real:
    return cos(k*nd(j,128))/la1(k)
@table(128,43)
def Tm1(j: Nat, i: Nat) -> Real:
    return sum(cs1(j,k)*dc1(k,i) for k in range(43))
assert all(0<la1(k) for k in range(43))
@table(31)
def la2(k: Nat) -> Real:
    return lam(177,k)
@table(31,31)
def dc2(k: Nat, i: Nat) -> Real:
    return dct(31,k,i)
@table(104,31)
def cs2(j: Nat, k: Nat) -> Real:
    return cos(k*nd(j,104))/la2(k)
@table(104,31)
def Tm2(j: Nat, i: Nat) -> Real:
    return sum(cs2(j,k)*dc2(k,i) for k in range(31))
assert all(0<la2(k) for k in range(31))
@table(33)
def la3(k: Nat) -> Real:
    return lam(79,k)
@table(33,33)
def dc3(k: Nat, i: Nat) -> Real:
    return dct(33,k,i)
@table(56,33)
def cs3(j: Nat, k: Nat) -> Real:
    return cos(k*nd(j,56))/la3(k)
@table(56,33)
def Tm3(j: Nat, i: Nat) -> Real:
    return sum(cs3(j,k)*dc3(k,i) for k in range(33))
assert all(0<la3(k) for k in range(33))
@table(43)
def z1(i: Nat) -> Real:
    return cz(nd(i,43))
@table(31)
def z2(i: Nat) -> Real:
    return cz(nd(i,31))
@table(33)
def z3(i: Nat) -> Real:
    return cz(nd(i,33))
@table(43,31,33,8,6,26)
def AAu(i: Nat, j: Nat, k: Nat, T: Nat, p: Nat, t: Nat) -> Real:
    return AA(T,p,t,z1(i),z2(j),z3(k))
def AAt(T: Nat, p: Nat, t: Nat, i: Nat, j: Nat, k: Nat) -> Real:
    return AAu(i,j,k,T,p,t)
@table(43,31,33,6,7,7)
def LLu(i: Nat, j: Nat, k: Nat, p: Nat, m: Nat, v: Nat) -> Real:
    return LL(p,m,v,z1(i),z2(j),z3(k))
def LLt(p: Nat, m: Nat, v: Nat, i: Nat, j: Nat, k: Nat) -> Real:
    return LLu(i,j,k,p,m,v)
def MBt(T: Nat, u: Nat, v: Nat, i: Nat, j: Nat, k: Nat) -> Real:
    return sum((AAt(T,p,22+t,i,j,k) if u==pm(p,t//2) and v==pm(p,t%2*2) else 0) for p in range(6) for t in range(4))
def MAt(T: Nat, u: Nat, v: Nat, i: Nat, j: Nat, k: Nat) -> Real:
    return sum(LLt(p,im(t),u,i,j,k)*AAt(T,p,t,i,j,k)*LLt(p,jm(t),v,i,j,k) for p in range(6) for t in range(22))+(MBt(T,(u+2)%3,(v+2)%3,i,j,k) if 0<u and (u+2)//3==(v+2)//3 else 0)
def ENt(T: Nat, e: Nat, i: Nat, j: Nat, k: Nat) -> Real:
    return MAt(T,tx(e),tz(e),i,j,k)+(MAt(T,tz(e),tx(e),i,j,k) if tz(e)<tx(e) else 0) if e<28 else MBt(T,tx(e-28),tz(e-28),i,j,k)+(MBt(T,tz(e-28),tx(e-28),i,j,k) if tz(e-28)<tx(e-28) else 0) if e<34 else hh(z1(i),z2(j),z3(k))**2-rb(z1(i),z2(j))**2+XX(z1(i),z2(j),z3(k))**2
@table(43,31,33,8,35)
def F0(i: Nat, j: Nat, k: Nat, T: Nat, e: Nat) -> Real:
    return DD(z1(i),z2(j),z3(k))**14*ENt(T,e,i,j,k)
@table(43,31,56,8,35)
def F1(i: Nat, j: Nat, w: Nat, T: Nat, e: Nat) -> Real:
    return sum(Tm3(w,k)*F0(i,j,k,T,e) for k in range(33))
@table(8,35,56,104,43)
def F2(T: Nat, e: Nat, w: Nat, v: Nat, i: Nat) -> Real:
    return sum(Tm2(v,j)*F1(i,j,w,T,e) for j in range(31))
def F3(T: Nat, e: Nat, u: Nat, v: Nat, w: Nat) -> Real:
    return sum(Tm1(u,i)*F2(T,e,w,v,i) for i in range(43))
assert all(psd(7, lambda i,j: F3(T,0+i*(i+1)//2+j,u,v,w) if j<=i else 0) for T in range(8) for w in range(56) for v in range(104) for u in range(128))
assert all(psd(3, lambda i,j: F3(T,28+i*(i+1)//2+j,u,v,w) if j<=i else 0) for T in range(8) for w in range(56) for v in range(104) for u in range(128))
assert all(psd(1, lambda i,j: F3(T,34+i*(i+1)//2+j,u,v,w) if j<=i else 0) for T in range(8) for w in range(56) for v in range(104) for u in range(128))

@table(160)
def la4(k: Nat) -> Real:
    return lam(2840,k)
@table(160,160)
def dc4(k: Nat, i: Nat) -> Real:
    return dct(160,k,i)
@table(1500,160)
def cs4(j: Nat, k: Nat) -> Real:
    return cos(k*nd(j,1500))/la4(k)
@table(1500,160)
def Tm4(j: Nat, i: Nat) -> Real:
    return sum(cs4(j,k)*dc4(k,i) for k in range(160))
assert all(0<la4(k) for k in range(160))
@table(2,2,9,160)
def P0(a: Nat, b: Nat, e: Nat, i: Nat) -> Real:
    return PE(a,b,e,nd(i,160))
assert all(psd(3, lambda i,j: sum(Tm4(u,k)*P0(a,b,0+i*(i+1)//2+j,k) for k in range(160)) if j<=i else 0) for a in range(2) for b in range(2) for u in range(1500))
assert all(psd(2, lambda i,j: sum(Tm4(u,k)*P0(a,b,6+i*(i+1)//2+j,k) for k in range(160)) if j<=i else 0) for a in range(2) for b in range(2) for u in range(1500))
NC = 100000
def ph(i: Nat) -> Real:
    return pi*i/NC
def ms(i: Nat) -> Real:
    return cz(ph(i))/(1-cz(ph(i))) if i<NC else 0
def yu(a: Nat, b: Nat, i: Nat) -> Real:
    return yy(a,b,ph(i))+abs(sum(yc(a,b,k)*k*sin(k*ph(i)) for k in range(160)))*(pi/NC)+sum(abs(yc(a,b,k))*k**2 for k in range(160))*(pi/NC)**2
def PP(a: Nat, b: Nat, r: Real, R: Real, k: Nat) -> Real:
    return qm_below_poles(0,cq(a,b),2,r,R,k)+sum(qm_below_gaussian(-(kw(a,b,j)+kw(b,a,j)),ka(j),2,r,R,k) for j in range(100))
assert all(yu(a,b,i)<=PP(a,b,0 if i<40 else ms(i),ms(i+1),0)+sum(min(0,PP(a,b,0 if i<40 else ms(i),ms(i+1),k+1)) for k in range(2)) for a in range(2) for b in range(2) for i in range(NC))

uE = 0.97968
def uA(a: Nat, i: Nat, j: Nat) -> Real: ...
def uc(a: Nat) -> Real: ...
def uel(a: Nat, b: Nat) -> Real:
    @table(4, 4)
    def C0(i: Nat, j: Nat) -> Real:
        return uA(a, i, j) + uA(b, i, j)
    @table(4, 4)
    def C1(i: Nat, j: Nat) -> Real:
        return qm_eliminate(0, i, j, C0(i, j), C0(i, 0), C0(0, j), C0(0, 0))
    @table(4, 4)
    def C2(i: Nat, j: Nat) -> Real:
        return qm_eliminate(1, i, j, C1(i, j), C1(i, 1), C1(1, j), C1(1, 1))
    @table(4, 4)
    def C3(i: Nat, j: Nat) -> Real:
        return qm_eliminate(2, i, j, C2(i, j), C2(i, 2), C2(2, j), C2(2, 2))
    @table(4, 4)
    def C4(i: Nat, j: Nat) -> Real:
        return qm_eliminate(3, i, j, C3(i, j), C3(i, 3), C3(3, j), C3(3, 3))
    return sqrt(pi**4 / (C0(0,0)*C1(1,1)*C2(2,2)*C3(3,3)))**3 * (sum(3*sum(uA(a,i,j)*sum(C4(j,l)*uA(b,i,l) for l in range(4)) for j in range(4))/(real(1) if i<2 else real(10)) for i in range(4)) + sum(((real(1) if i<2 else -real(1))*(real(1) if j<2 else -real(1))*qm_avg_inv(C4(i,i)-C4(i,j)-C4(j,i)+C4(j,j),0) if j<i else 0) for i in range(4) for j in range(4)) + uE)
assert all(uA(a,i,j)==uA(a,j,i) for a in range(240) for i in range(4) for j in range(4))
assert all(psd(4, lambda i,j: uA(a,i,j)-(0.000000001 if i==j else 0)) for a in range(240))
assert show(sum(uc(a)*uel(a,b)*uc(b) for a in range(240) for b in range(240)))<0

assert -6.1181 <= show(EE)
```

The certificate's arrays, by value or by size: cod: 100000 × 3; kap = [[0.0821908399106753, 0.08447582171086164], [0.09399484552996251, 0.06840718176681894]]; en = [[0.026829928019956345, -0.062497875882352436], [-0.062497875882352436, 0.04663168446078134]]; g0 = [[-0.35355639584110515, 0.6681252245927778], [0.12329486752178162, -1.118066709768631]]; yc: 2 × 2 × 160; kc: 20 × 20; uA: 240 × 4 × 4; uc: 240.

The calls to `show` printed:

```text
[-1560030493.042163031306868 +/- 7.82e-7]
[-6.118013237289011268292806 +/- 2.56e-25]
```

## Proof

Comments that start with `-->` or `/->` are Lean's own output: what is new in the first goal and its hypotheses before the next tactic, apart from very long entries. In them, … is a subterm that hasn't changed since that goal or hypothesis was last shown.

```lean
-- Left out here: 940 repetitive declarations (quad, quad_add, quad_sub, …, trial_internal).
section
noncomputable section
namespace Lo
open QM Finset Numerics Real
inductive TP (n : ℕ) : (ℝ → ℝ) → Prop
  | cs (k : ℕ) (h : k ≤ n) : TP n fun x => cos (k*x)
  | add {f g} : TP n f → TP n g → TP n fun x => f x+g x
  | cmul (c : ℝ) {f} : TP n f → TP n fun x => c*f x
section
variable {n m : ℕ} {f g : ℝ → ℝ}
lemma TP.eq (h : TP n f) (e : ∀ x, g x = f x) : TP n g := by rwa [funext e]
lemma TP.const (c : ℝ) : TP n fun _ => c := ((TP.cs 0 n.zero_le).cmul c).eq (by simp)
lemma TP.mono (h : TP n f) (l : n ≤ m) : TP m f := by
  induction h with
  --> k : ℕ;  h : k ≤ n  ⊢ TP m fun x => cos (↑k * x)
  | cs k h => exact .cs k (h.trans l)
  --> a✝¹ : TP n f✝;  a✝ : TP n g✝;  a : TP m f✝;  b : TP m g✝  ⊢ TP m fun x => f✝ x + g✝ x
  | add _ _ a b => exact a.add b
  --> c : ℝ;  a✝ : TP n f✝;  a : TP m f✝  ⊢ TP m fun x => c * f✝ x
  | cmul c _ a => exact a.cmul c
lemma TP.mul (h : TP n f) (h' : TP m g) : TP (n+m) fun x => f x*g x := by
  induction h with
  --> k : ℕ;  h : k ≤ n  ⊢ TP (n + m) fun x => (fun x => cos (↑k * x)) x * g x
  | cs k h => induction h' with
    | cs l h' =>
      --> l : ℕ;  h' : l ≤ m  ⊢ TP (n + m) fun x => (fun x => cos (↑k * x)) x * (fun x => cos (↑l * x)) x
      refine (((TP.cs (k+l) (by omega)).add (.cs (max k l-min k l) (by omega))).cmul (1/2)).eq fun x => ?_
      --> x : ℝ  ⊢ … = 1 / 2 * (cos (↑(k + l) * x) + cos (↑(max k l - min k l) * x))
      rcases le_total k l with e|e <;> simp [e, add_mul, sub_mul, cos_add, cos_sub] <;> ring
    --> a✝¹ : TP m f✝;  a✝ : TP m g✝;  a : TP (n + m) fun x => (fun x => cos (↑k * x)) x * f✝ x
    --> b : TP (n + m) fun x => (fun x => cos (↑k * x)) x * g✝ x
    --> ⊢ TP (n + m) fun x => (fun x => cos (↑k * x)) x * (fun x => f✝ x + g✝ x) x
    | add _ _ a b => exact (a.add b).eq fun x => by ring
    --> c : ℝ;  a✝ : TP m f✝;  a : TP (n + m) fun x => (fun x => cos (↑k * x)) x * f✝ x
    --> ⊢ TP (n + m) fun x => (fun x => cos (↑k * x)) x * (fun x => c * f✝ x) x
    | cmul c _ a => exact (a.cmul c).eq fun x => by ring
  --> a✝¹ : TP n f✝;  a✝ : TP n g✝;  a : TP (n + m) fun x => f✝ x * g x;  b : TP (n + m) fun x => g✝ x * g x
  --> ⊢ TP (n + m) fun x => (fun x => f✝ x + g✝ x) x * g x
  | add _ _ a b => exact (a.add b).eq fun x => by ring
  --> c : ℝ;  a✝ : TP n f✝;  a : TP (n + m) fun x => f✝ x * g x
  --> ⊢ TP (n + m) fun x => (fun x => c * f✝ x) x * g x
  | cmul c _ a => exact (a.cmul c).eq fun x => by ring
lemma TP.pow (h : TP n f) (k : ℕ) : TP (k*n) fun x => f x^k := by
  induction k with
  --> ⊢ TP (0 * n) fun x => f x ^ 0
  | zero => simpa using TP.const 1
  --> i : TP (k * n) fun x => f x ^ k  ⊢ TP ((k + 1) * n) fun x => f x ^ (k + 1)
  | succ k i => simpa [pow_succ, add_mul] using i.mul h
lemma TP.sum {F : ℕ → ℝ → ℝ} (h : ∀ i < m, TP n (F i)) : TP n fun x => ∑ i ∈ range m, F i x := by
  induction m with
  --> h : ∀ i < 0, TP n (F i)  ⊢ TP n fun x => ∑ i ∈ range 0, F i x
  | zero => simpa using TP.const 0
  --> k : ℕ;  i : (∀ i < k, TP n (F i)) → TP n fun x => ∑ i ∈ range k, F i x;  h : ∀ i < k + 1, TP n (F i)
  --> ⊢ TP n fun x => ∑ i ∈ range (k + 1), F i x
  | succ k i => simpa [sum_range_succ] using (i fun i hi => h i (by omega)).add (h k (by omega))
lemma TP.sub (h : TP n f) (h' : TP n g) : TP n fun x => f x-g x := (h.add (h'.cmul (-1))).eq fun x => by ring
lemma TP.ite {p : Prop} [Decidable p] (h : TP n f) (h' : TP n g) : TP n fun x => if p then f x else g x := by split_ifs <;> assumption
lemma tcz : TP 1 cz := (((TP.const 1).sub (.cs 1 le_rfl)).cmul (1/2)).eq fun x => by simp [cz]; /-> ⊢ (1 - cos x) / 2 = 2⁻¹ * (1 - cos x) -/ ring
end
lemma csum (N : ℕ) (z : ℤ) (h1 : -(2*N) < z) (h2 : z < 2*N) : ∑ j ∈ range N, cos (z*nd j N) = if z=0 then (N:ℝ) else 0 := by
  split_ifs with h
  --> h : z = 0  ⊢ ∑ j ∈ range N, cos (↑z * nd j N) = ↑N
  · simp [h]
  --> h : ¬z = 0  ⊢ ∑ j ∈ range N, cos (↑z * nd j N) = 0
  have hN : (0:ℝ) < N := by norm_cast; /-> ⊢ 0 < N -/ omega
  have a1 : -(2*N:ℝ) < z := by exact_mod_cast h1
  have a2 : (z:ℝ) < 2*N := by exact_mod_cast h2
  have s : sin (z*π/(2*N)) ≠ 0 := by
    rw [Ne, sin_eq_zero_iff_of_lt_of_lt]
    --> ⊢ ¬↑z * π / (2 * ↑N) = 0
    · simp [h, hN.ne']
    --> ⊢ -π < ↑z * π / (2 * ↑N)
    · rw [lt_div_iff₀ (by positivity)]; /-> ⊢ -π * (2 * ↑N) < ↑z * π -/ nlinarith [pi_pos]
    --> ⊢ ↑z * π / (2 * ↑N) < π
    · rw [div_lt_iff₀ (by positivity)]; /-> ⊢ ↑z * π < π * (2 * ↑N) -/ nlinarith [pi_pos]
  apply mul_left_cancel₀ (mul_ne_zero two_ne_zero s)
  --> ⊢ 2 * sin (↑z * π / (2 * ↑N)) * ∑ j ∈ range N, cos (↑z * nd j N) = 2 * sin (↑z * π / (2 * ↑N)) * 0
  rw [mul_sum, sum_congr rfl (g := fun j : ℕ => sin (z*π*(j+1:ℕ)/N)-sin (z*π*j/N)), sum_range_sub (fun j : ℕ => sin (z*π*j/N))]
  --> ⊢ sin (↑z * π * ↑N / ↑N) - sin (↑z * π * ↑0 / ↑N) = 2 * sin (↑z * π / (2 * ↑N)) * 0
  · simp [hN.ne']
  --> ⊢ ∀ x ∈ range N, 2 * sin (↑z * π / (2 * ↑N)) * cos (↑z * nd x N) = sin (↑z * π * ↑(x + 1) / ↑N) - sin (↑z * π * ↑x / ↑N)
  · intro j _; rw [sin_sub_sin, nd]; push_cast; congr 2
    --> j : ℕ;  a✝ : j ∈ range N
    --> ⊢ sin (↑z * π / (2 * ↑N)) = sin ((↑z * π * (↑j + 1) / ↑N - ↑z * π * ↑j / ↑N) / 2)
    · congr 1; /-> ⊢ ↑z * π / (2 * ↑N) = (↑z * π * (↑j + 1) / ↑N - ↑z * π * ↑j / ↑N) / 2 -/ ring
    --> j : ℕ;  a✝ : j ∈ range N
    --> ⊢ ↑z * (π * (↑j + 1 / 2) / ↑N) = (↑z * π * (↑j + 1) / ↑N + ↑z * π * ↑j / ↑N) / 2
    · ring
lemma orth (N p q k : ℕ) (h1 : p+k < 2*N) (h2 : q+k < 2*N) : ∑ j ∈ range N, cos ((p-q)*nd j N)*cos (k*nd j N) = N/2*((if p=q+k then 1 else 0)+(if q=p+k then 1 else 0)) := by
  have a := csum N (p-q-k) (by omega) (by omega)
  --> a : ∑ j ∈ range N, cos (↑(↑p - ↑q - ↑k) * nd j N) = if ↑p - ↑q - ↑k = 0 then ↑N else 0
  have b := csum N (p-q+k) (by omega) (by omega)
  --> b : ∑ j ∈ range N, cos (↑(↑p - ↑q + ↑k) * nd j N) = if ↑p - ↑q + ↑k = 0 then ↑N else 0
  simp only [show (p:ℤ)-q-k=0 ↔ p=q+k by omega, show (p:ℤ)-q+k=0 ↔ q=p+k by omega] at a b
  --> a : ∑ j ∈ range N, cos (↑(↑p - ↑q - ↑k) * nd j N) = if p = q + k then ↑N else 0
  --> b : ∑ j ∈ range N, cos (↑(↑p - ↑q + ↑k) * nd j N) = if q = p + k then ↑N else 0
  push_cast at a b
  --> a : ∑ x ∈ range N, cos ((↑p - ↑q - ↑k) * nd x N) = if p = q + k then ↑N else 0
  --> b : ∑ x ∈ range N, cos ((↑p - ↑q + ↑k) * nd x N) = if q = p + k then ↑N else 0
  simp only [sub_mul _ (k:ℝ), add_mul, cos_add, cos_sub, sum_add_distrib, sum_sub_distrib] at a b
  --> a : ∑ x ∈ range N, cos ((↑p - ↑q) * nd x N) * cos (↑k * nd x N) + ∑ x ∈ range N, sin ((↑p - ↑q) * nd x N) * sin (↑k * nd x N) = if p = q + k then ↑N else 0
  --> b : ∑ x ∈ range N, cos ((↑p - ↑q) * nd x N) * cos (↑k * nd x N) - ∑ x ∈ range N, sin ((↑p - ↑q) * nd x N) * sin (↑k * nd x N) = if q = p + k then ↑N else 0
  split_ifs at a b ⊢ <;> linarith
def Tm (m N L j i : ℕ) := ∑ k ∈ range m, cos (k*nd j N)/lam L k*dct m k i
lemma hull {n N L : ℕ} (hL : L+(n+1) ≤ 2*N) (hl : ∀ k < n+1, 0 < lam L k) {f} (hf : TP n f)
    (h : ∀ j < N, 0 ≤ ∑ i ∈ range (n+1), Tm (n+1) N L j i*f (nd i (n+1))) (x) : 0 ≤ f x := by
  let w (y : ℝ) := ∑ p ∈ range L, ∑ q ∈ range L, win L p*win L q*cos ((p-q)*x)*cos ((p-q)*y)
  have w0 y : 0 ≤ w y := by
    let s (f g : ℝ → ℝ) := ∑ p ∈ range L, win L p*f (p*x)*g (p*y)
    have : w y = s cos cos^2+s cos sin^2+s sin cos^2+s sin sin^2 := by
      simp only [s, w, sq, sum_mul_sum, ← sum_add_distrib, sub_mul, cos_sub]
      congr! 2; /-> a✝¹ : x✝¹ ∈ range L;  a✝ : x✝ ∈ range L  ⊢ (long) -/ ring
    rw [this]; /-> ⊢ 0 ≤ s cos cos ^ 2 + s cos sin ^ 2 + s sin cos ^ 2 + s sin sin ^ 2 -/ positivity
  have : ∑ j ∈ range N, w (nd j N)*∑ i ∈ range (n+1), Tm (n+1) N L j i*f (nd i (n+1)) = N*f x := by
    clear h
    induction hf with
    --> a✝¹ : TP n f✝;  a✝ : TP n g✝
    --> a : ∑ j ∈ range N, w (nd j N) * ∑ i ∈ range (n + 1), Tm (n + 1) N L j i * f✝ (nd i (n + 1)) = ↑N * f✝ x
    --> b : ∑ j ∈ range N, w (nd j N) * ∑ i ∈ range (n + 1), Tm (n + 1) N L j i * g✝ (nd i (n + 1)) = ↑N * g✝ x
    --> ⊢ ∑ j ∈ range N, w (nd j N) * ∑ i ∈ range (n + 1), Tm (n + 1) N L j i * (fun x => f✝ x + g✝ x) (nd i (n + 1)) = ↑N * (fun x => f✝ x + g✝ x) x
    | add _ _ a b => simp only [mul_add, sum_add_distrib, a, b]
    --> c : ℝ;  a✝ : TP n f✝
    --> a : ∑ j ∈ range N, w (nd j N) * ∑ i ∈ range (n + 1), Tm (n + 1) N L j i * f✝ (nd i (n + 1)) = ↑N * f✝ x
    --> ⊢ ∑ j ∈ range N, w (nd j N) * ∑ i ∈ range (n + 1), Tm (n + 1) N L j i * (fun x => c * f✝ x) (nd i (n + 1)) = ↑N * (fun x => c * f✝ x) x
    | cmul c _ a => simp only [mul_left_comm _ c, ← mul_sum, a]
    | cs k hk =>
      --> k : ℕ;  hk : k ≤ n
      --> ⊢ ∑ j ∈ range N, w (nd j N) * ∑ i ∈ range (n + 1), Tm (n + 1) N L j i * (fun x => cos (↑k * x)) (nd i (n + 1)) = ↑N * (fun x => cos (↑k * x)) x
      have d : ∀ l ∈ range (n+1), ∑ i ∈ range (n+1), dct (n+1) l i*cos (k*nd i (n+1)) = if l=k then 1 else 0 := by
        intro l hl
        --> l : ℕ;  hl : l ∈ range (n + 1)
        rw [mem_range] at hl
        --> hl : l < n + 1
        have := orth (n+1) l 0 k (by omega) (by omega)
        --> this : ∑ j ∈ range (n + 1), cos ((↑l - ↑0) * nd j (n + 1)) * cos (↑k * nd j (n + 1)) = ↑(n + 1) / 2 * ((if l = 0 + k then 1 else 0) + if 0 = l + k then 1 else 0)
        simp only [Nat.cast_zero, sub_zero, zero_add] at this
        --> this : ∑ x ∈ range (n + 1), cos (↑l * nd x (n + 1)) * cos (↑k * nd x (n + 1)) = ↑(n + 1) / 2 * ((if l = k then 1 else 0) + if 0 = l + k then 1 else 0)
        simp only [dct, mul_assoc, ← mul_sum, this]
        --> ⊢ ↑(if l = 0 then 1 else 2) / ↑(n + 1) * (↑(n + 1) / 2 * ((if l = k then 1 else 0) + if 0 = l + k then 1 else 0)) = if l = k then 1 else 0
        split_ifs <;> first | omega | (push_cast; field_simp; try ring)
      have e j : ∑ i ∈ range (n+1), Tm (n+1) N L j i*cos (k*nd i (n+1)) = cos (k*nd j N)/lam L k := by
        simp only [Tm, sum_mul]; rw [sum_comm]; simp only [mul_assoc, ← mul_sum]
        --> ⊢ ∑ x ∈ range (n + 1), cos (↑x * nd j N) / lam L x * ∑ i ∈ range (n + 1), dct (n + 1) x i * cos (↑k * nd i (n + 1)) = cos (↑k * nd j N) / lam L k
        rw [sum_congr rfl fun l hl => by rw [d l hl]]; /-> ⊢ (∑ l ∈ range (n + 1), cos (↑l * nd j N) / lam L l * if l = k then 1 else 0) = cos (↑k * nd j N) / lam L k -/ simp [hk]
      simp only [e, ← mul_div_assoc, ← sum_div]
      --> ⊢ (∑ i ∈ range N, w (nd i N) * cos (↑k * nd i N)) / lam L k = ↑N * cos (↑k * x)
      rw [div_eq_iff (hl k (by omega)).ne']
      --> ⊢ ∑ i ∈ range N, w (nd i N) * cos (↑k * nd i N) = ↑N * cos (↑k * x) * lam L k
      trans N/2*cos (k*x)*(lam L k+lam L k)
      swap; /-> ⊢ ↑N / 2 * cos (↑k * x) * (lam L k + lam L k) = ↑N * cos (↑k * x) * lam L k -/ ring
      --> ⊢ ∑ i ∈ range N, w (nd i N) * cos (↑k * nd i N) = ↑N / 2 * cos (↑k * x) * (lam L k + lam L k)
      unfold lam
      --> ⊢ … = ↑N / 2 * cos (↑k * x) * ((∑ p ∈ range L, ∑ q ∈ range L, if p = q + k then win L p * win L q else 0) + ∑ p ∈ range L, ∑ q ∈ range L, if p = q + k then win L p * win L q else 0)
      nth_rw 1 [sum_comm]
      --> ⊢ … = ↑N / 2 * cos (↑k * x) * ((∑ y ∈ range L, ∑ x ∈ range L, if x = y + k then win L x * win L y else 0) + …)
      simp only [w, sum_mul, ← sum_add_distrib, mul_sum]
      --> ⊢ ∑ x_1 ∈ range N, ∑ x_2 ∈ range L, ∑ i ∈ range L, win L x_2 * win L i * cos ((↑x_2 - ↑i) * x) * cos ((↑x_2 - ↑i) * nd x_1 N) * cos (↑k * nd x_1 N) = ∑ x_1 ∈ range L, ∑ i ∈ range L, ↑N / 2 * cos (↑k * x) * ((if i = x_1 + k then win L i * win L x_1 else 0) + if x_1 = i + k then win L x_1 * win L i else 0)
      rw [sum_comm]; refine sum_congr rfl fun p hp => ?_
      --> p : ℕ;  hp : p ∈ range L
      --> ⊢ ∑ x_1 ∈ range N, ∑ i ∈ range L, win L p * win L i * cos ((↑p - ↑i) * x) * cos ((↑p - ↑i) * nd x_1 N) * cos (↑k * nd x_1 N) = ∑ i ∈ range L, ↑N / 2 * cos (↑k * x) * ((if i = p + k then win L i * win L p else 0) + if p = i + k then win L p * win L i else 0)
      rw [sum_comm]; refine sum_congr rfl fun q hq => ?_
      --> q : ℕ;  hq : q ∈ range L
      --> ⊢ ∑ x_1 ∈ range N, win L p * win L q * cos ((↑p - ↑q) * x) * cos ((↑p - ↑q) * nd x_1 N) * cos (↑k * nd x_1 N) = ↑N / 2 * cos (↑k * x) * ((if q = p + k then win L q * win L p else 0) + if p = q + k then win L p * win L q else 0)
      rw [mem_range] at hp hq
      --> hp : p < L;  hq : q < L
      simp only [mul_assoc, ← mul_sum]
      --> ⊢ win L p * (win L q * (cos ((↑p - ↑q) * x) * ∑ i ∈ range N, cos ((↑p - ↑q) * nd i N) * cos (↑k * nd i N))) = ↑N / 2 * (cos (↑k * x) * …)
      rw [orth N p q k (by omega) (by omega)]
      --> ⊢ win L p * (win L q * (cos ((↑p - ↑q) * x) * (↑N / 2 * ((if p = q + k then 1 else 0) + if q = p + k then 1 else 0)))) = …
      split_ifs with a b b
      --> a : p = q + k;  b : q = p + k
      --> ⊢ win L p * (win L q * (cos ((↑p - ↑q) * x) * (↑N / 2 * (1 + 1)))) = ↑N / 2 * (cos (↑k * x) * (win L q * win L p + win L p * win L q))
      · rw [a]; simp; /-> ⊢ win L (q + k) * (win L q * (cos (↑k * x) * (↑N / 2 * (1 + 1)))) = ↑N / 2 * (cos (↑k * x) * (win L q * win L (q + k) + win L (q + k) * win L q)) -/ ring
      --> a : p = q + k;  b : ¬q = p + k
      --> ⊢ win L p * (win L q * (cos ((↑p - ↑q) * x) * (↑N / 2 * (1 + 0)))) = ↑N / 2 * (cos (↑k * x) * (0 + win L p * win L q))
      · rw [a]; simp; /-> ⊢ win L (q + k) * (win L q * (cos (↑k * x) * (↑N / 2))) = ↑N / 2 * (cos (↑k * x) * (win L (q + k) * win L q)) -/ ring
      --> a : ¬p = q + k;  b : q = p + k
      --> ⊢ win L p * (win L q * (cos ((↑p - ↑q) * x) * (↑N / 2 * (0 + 1)))) = ↑N / 2 * (cos (↑k * x) * (win L q * win L p + 0))
      · rw [b]; simp; /-> ⊢ win L p * (win L (p + k) * (cos (↑k * x) * (↑N / 2))) = ↑N / 2 * (cos (↑k * x) * (win L (p + k) * win L p)) -/ ring
      --> a : ¬p = q + k;  b : ¬q = p + k
      --> ⊢ win L p * (win L q * (cos ((↑p - ↑q) * x) * (↑N / 2 * (0 + 0)))) = ↑N / 2 * (cos (↑k * x) * (0 + 0))
      · simp
  exact nonneg_of_mul_nonneg_right (this ▸ sum_nonneg fun j hj => mul_nonneg (w0 _) (h j (mem_range.1 hj))) (by norm_cast; omega)
def PS (d o : ℕ) (F : ℕ → ℝ) := psd d fun i j => if j ≤ i then F (o+i*(i+1)/2+j) else 0
lemma hullP {n N L d o : ℕ} (hL : L+(n+1) ≤ 2*N) (hl : ∀ k < n+1, 0 < lam L k) (f : ℕ → ℝ → ℝ) (hf : ∀ e, TP n (f e))
    (h : ∀ j < N, PS d o fun e => ∑ i ∈ range (n+1), Tm (n+1) N L j i*f e (nd i (n+1))) (x) : PS d o fun e => f e x := by
  intro z
  --> z : ℕ → ℝ
  refine hull hL hl (f := fun x => ∑ i ∈ range d, ∑ j ∈ range d, z i*(if j ≤ i then f (o+i*(i+1)/2+j) x else 0)*z j) (.sum fun i _ => .sum fun j _ => (((hf _).ite (.const 0)).cmul _).mul (.const (n := 0) _)) (fun j hj => (h j hj z).trans_eq ?_) x
  --> j : ℕ;  hj : j < N
  --> ⊢ ∑ i ∈ range d, ∑ j_1 ∈ range d, z i * (fun i j_2 => if j_2 ≤ i then (fun e => ∑ i ∈ range (n + 1), Tm (n + 1) N L j i * f e (nd i (n + 1))) (o + i * (i + 1) / 2 + j_2) else 0) i j_1 * z j_1 = ∑ i ∈ range (n + 1), Tm (n + 1) N L j i * ∑ i_1 ∈ range d, ∑ j ∈ range d, (z i_1 * if j ≤ i_1 then f (o + i_1 * (i_1 + 1) / 2 + j) (nd i (n + 1)) else 0) * z j
  simp only [mul_sum]
  --> ⊢ ∑ x ∈ range d, ∑ x_1 ∈ range d, (z x * if x_1 ≤ x then ∑ i ∈ range (n + 1), Tm (n + 1) N L j i * f (o + x * (x + 1) / 2 + x_1) (nd i (n + 1)) else 0) * z x_1 = ∑ x ∈ range (n + 1), ∑ x_1 ∈ range d, ∑ i ∈ range d, Tm (n + 1) N L j x * ((z x_1 * if i ≤ x_1 then f (o + x_1 * (x_1 + 1) / 2 + i) (nd x (n + 1)) else 0) * z i)
  symm
  --> ⊢ … = ∑ x ∈ range d, ∑ x_1 ∈ range d, (z x * if x_1 ≤ x then ∑ i ∈ range (n + 1), Tm (n + 1) N L j i * f (o + x * (x + 1) / 2 + x_1) (nd i (n + 1)) else 0) * z x_1
  rw [sum_comm]; refine sum_congr rfl fun p _ => ?_
  --> p : ℕ;  x✝ : p ∈ range d
  --> ⊢ ∑ x ∈ range (n + 1), ∑ i ∈ range d, Tm (n + 1) N L j x * ((z p * if i ≤ p then f (o + p * (p + 1) / 2 + i) (nd x (n + 1)) else 0) * z i) = ∑ x ∈ range d, (z p * if x ≤ p then ∑ i ∈ range (n + 1), Tm (n + 1) N L j i * f (o + p * (p + 1) / 2 + x) (nd i (n + 1)) else 0) * z x
  rw [sum_comm]; refine sum_congr rfl fun q _ => ?_
  --> q : ℕ;  x✝ : q ∈ range d
  --> ⊢ ∑ x ∈ range (n + 1), Tm (n + 1) N L j x * ((z p * if q ≤ p then f (o + p * (p + 1) / 2 + q) (nd x (n + 1)) else 0) * z q) = (z p * if q ≤ p then ∑ i ∈ range (n + 1), Tm (n + 1) N L j i * f (o + p * (p + 1) / 2 + q) (nd i (n + 1)) else 0) * z q
  split_ifs
  --> h✝ : q ≤ p  ⊢ ∑ x ∈ range (n + 1), Tm (n + 1) N L j x * (z p * … * z q) = (z p * …) * z q
  · simp only [mul_sum, sum_mul]; congr! 1; /-> a✝ : x✝ ∈ range (n + 1)  ⊢ Tm (n + 1) N L j x✝ * (z p * f (o + p * (p + 1) / 2 + q) (nd x✝ (n + 1)) * z q) = z p * (Tm (n + 1) N L j x✝ * f (o + p * (p + 1) / 2 + q) (nd x✝ (n + 1))) * z q -/ ring
  --> h✝ : ¬q ≤ p  ⊢ ∑ x ∈ range (n + 1), Tm (n + 1) N L j x * (z p * 0 * z q) = z p * 0 * z q
  · simp
lemma cz_surj {x : ℝ} (a : 0 ≤ x) (b : x ≤ 1) : ∃ f, f ∈ Set.Icc 0 π ∧ cz f = x :=
  ⟨arccos (1-2*x), ⟨arccos_nonneg _, arccos_le_pi _⟩, by rw [cz, cos_arccos] <;> linarith⟩
lemma cz0 (f) : 0 ≤ cz f := by unfold cz; /-> ⊢ 0 ≤ (1 - cos f) / 2 -/ linarith [cos_le_one f]
lemma cz1 (f) : cz f ≤ 1 := by unfold cz; /-> ⊢ (1 - cos f) / 2 ≤ 1 -/ linarith [neg_one_le_cos f]
structure Den where
  D : ℝ → ℝ
  tp : TP 1 D
  ne : ∀ x, D x ≠ 0
structure Dg (D : Den) (d n : ℕ) (f : ℝ → ℝ) : Prop where
  tp : TP (d+n) fun x => D.D x^d*f x
namespace Dg
variable {D : Den} {d n e m : ℕ} {f g : ℝ → ℝ}
lemma mono (h : Dg D d n f) (a : d ≤ e ∧ n ≤ m) : Dg D e m f := by
  obtain ⟨k,rfl⟩ := Nat.exists_eq_add_of_le a.1
  --> k : ℕ;  a : d ≤ d + k ∧ n ≤ m  ⊢ Dg D (d + k) m f
  exact ⟨((h.1.mul (D.tp.pow k)).mono (by omega)).eq fun x => by ring⟩
lemma of (h : TP n f) : Dg D 0 n f := ⟨by simpa using h⟩
lemma const (c : ℝ) : Dg D d n fun _ => c := (of (.const (n := 0) c)).mono (by omega)
lemma add (h : Dg D d n f) (k : Dg D d n g) : Dg D d n fun x => f x+g x := ⟨(h.1.add k.1).eq fun x => by ring⟩
lemma sub (h : Dg D d n f) (k : Dg D d n g) : Dg D d n fun x => f x-g x := ⟨(h.1.sub k.1).eq fun x => by ring⟩
lemma mul (h : Dg D d n f) (k : Dg D e m g) : Dg D (d+e) (n+m) fun x => f x*g x := ⟨((h.1.mul k.1).mono (by omega)).eq fun x => by ring⟩
lemma cmul (c : ℝ) (h : Dg D d n f) : Dg D d n fun x => c*f x := ⟨(h.1.cmul c).eq fun x => by ring⟩
lemma csub (c : ℝ) (h : Dg D d n f) : Dg D d n fun x => c-f x := (const c).sub h
lemma pow (h : Dg D d n f) {k : ℕ} (l : ℕ) (a : k ≤ l) : Dg D (l*d) (l*n) fun x => f x^k :=
  mono (d := k*d) (n := k*n) ⟨((h.1.pow k).mono (mul_add ..).le).eq fun x => by ring⟩ ⟨by gcongr, by gcongr⟩
lemma sum {F : ℕ → ℝ → ℝ} (h : ∀ i < m, Dg D d n (F i)) : Dg D d n fun x => ∑ i ∈ range m, F i x := ⟨(TP.sum fun i hi => (h i hi).1).eq fun x => mul_sum ..⟩
lemma ite {p : Prop} [Decidable p] (h : Dg D d n f) (h' : Dg D d n g) : Dg D d n fun x => if p then f x else g x := by split_ifs <;> assumption
lemma div (h : Dg D 0 (n+1) f) (e : ∀ x, g x = D.D x) : Dg D 1 n fun x => f x/g x := ⟨(h.1.mono (by omega)).eq fun x => by have := D.ne x; rw [e]; /-> this : D.D x ≠ 0  ⊢ D.D x ^ 1 * (f x / D.D x) = D.D x ^ 0 * f x -/ field_simp⟩
end Dg
end Lo
end
end

-- Module Nulls
section
noncomputable section
namespace Lo
open QM Finset
set_option maxHeartbeats 400000
def al (v : Space) : ℝ := (1+‖v‖)⁻¹
def ro (v : Space) : ℝ := 1-al v
def uv (v : Space) : Space := al v • v
lemma ro_eq (v) : ro v = al v*‖v‖ := by unfold ro al; field_simp; /-> ⊢ 1 + ‖v‖ - 1 = ‖v‖ -/ ring
lemma ip3 (u v : Space) : inner ℝ u v = u 0*v 0+u 1*v 1+u 2*v 2 := by simp [PiLp.inner_apply, Fin.sum_univ_three]; ring
lemma uv_sq (v) : inner ℝ (uv v) (uv v) = ro v^2 := by rw [uv, real_inner_smul_left, real_inner_smul_right, real_inner_self_eq_norm_sq, ro_eq]; /-> ⊢ al v * (al v * ‖v‖ ^ 2) = (al v * ‖v‖) ^ 2 -/ ring
lemma ro_rev (a b : Space) : ro (a-b) = ro (b-a) := by simp only [ro, al, norm_sub_rev]
lemma uv_rev (a b : Space) : uv (a-b) = -uv (b-a) := by simp only [uv, al, norm_sub_rev, ← smul_neg, neg_sub]
def gr (ψ : Config 13 → ℝ) (x : Config 13) (i : Fin 13) : Space := WithLp.toLp 2 fun k => pd (unitOf i k) ψ x
def Null (F : Config 13 → ℝ) := Integrable F ∧ ∫ x, F x = 0
section
variable {F G ψ : Config 13 → ℝ}
lemma Null.ae (h : Null F) (e : ∀ᵐ x, F x = G x) : Null G := ⟨h.1.congr e, (integral_congr_ae e).symm.trans h.2⟩
lemma Null.eq (h : Null F) (e : ∀ x, F x = G x) : Null G := h.ae (.of_forall e)
lemma Null.add (h : Null F) (k : Null G) : Null fun x => F x+G x := ⟨h.1.add k.1, by rw [integral_add h.1 k.1, h.2, k.2, add_zero]⟩
lemma Null.cmul (h : Null F) (c : ℝ) : Null fun x => c*F x := ⟨h.1.const_mul c, by rw [integral_const_mul, h.2, mul_zero]⟩
lemma Null.sum {ι} {F : ι → Config 13 → ℝ} (s : Finset ι) (h : ∀ i ∈ s, Null (F i)) : Null fun x => ∑ i ∈ s, F i x :=
  ⟨integrable_finsetSum _ fun i hi => (h i hi).1, by rw [integral_finsetSum _ fun i hi => (h i hi).1]; /-> ⊢ ∑ i ∈ s, ∫ (a : Config 13), F i a = 0 -/ exact sum_eq_zero fun i hi => (h i hi).2⟩
lemma nullW (hψ : Test ψ) {v} (h : WeakDeriv v F G) : Null fun x => F x*(2*ψ x*pd v ψ x)+G x*ψ x^2 := by
  have a := h.weight; have b := h.weight'
  --> a : Weight F;  b : Weight G
  have t : Test fun x => ψ x*ψ x := hψ.mul_smooth hψ.smooth
  have i1 := (a.mul_rapid (t.pd v).rapid).integrable
  --> i1 : Integrable (fun x => F x * pd v (fun x => ψ x * ψ x) x) volume
  have i2 := (b.mul_rapid t.rapid).integrable
  --> i2 : Integrable (fun x => G x * (ψ x * ψ x)) volume
  refine Null.eq (F := fun x => F x*pd v (fun x => ψ x*ψ x) x+G x*(ψ x*ψ x)) ⟨i1.add i2, ?_⟩ fun x => ?_
  --> ⊢ ∫ (x : Config 13), (fun x => F x * pd v (fun x => ψ x * ψ x) x + G x * (ψ x * ψ x)) x = 0
  · rw [integral_add i1 i2, h.by_parts _ t, neg_add_cancel]
  --> x : Config 13
  --> ⊢ F x * pd v (fun x => ψ x * ψ x) x + G x * (ψ x * ψ x) = F x * (2 * ψ x * pd v ψ x) + G x * ψ x ^ 2
  · rw [pd_mul hψ.differentiableAt hψ.differentiableAt]; /-> ⊢ F x * (pd v ψ x * ψ x + ψ x * pd v ψ x) + G x * (ψ x * ψ x) = F x * (2 * ψ x * pd v ψ x) + G x * ψ x ^ 2 -/ ring
lemma lnj {i j : Fin 13} (h : j ≠ i) (x : Config 13) (t : ℝ) (k) : (x+t•unitOf i k) j = x j := by simp [unitOf, h]
lemma lni {i j : Fin 13} (h : j ≠ i) (x : Config 13) (t : ℝ) (k) : (x+t•unitOf i k) i-(x+t•unitOf i k) j = x i-x j+t•unit k := by simp [unitOf, h]; /-> ⊢ x i + t • unit k - x j = x i - x j + t • unit k -/ abel
lemma dn (v : Space) (k) (t : ℝ) (h : v+t•unit k ≠ 0) : HasDerivAt (fun t : ℝ => ‖v+t•unit k‖) ((v+t•unit k) k/‖v+t•unit k‖) t := by
  have := (((hasDerivAt_id' t).smul_const (unit k)).const_add v).norm_sq.sqrt (by simpa using h)
  simp only [Real.sqrt_sq (norm_nonneg _), one_smul] at this
  refine this.congr_deriv ?_
  generalize v+t•unit k = w
  simp [unit, EuclideanSpace.inner_single_right]; ring
lemma dk (v : Space) (k) (t : ℝ) : HasDerivAt (fun t : ℝ => (v+t•unit k) k) 1 t := by
  simpa [unit] using (hasDerivAt_id' t).const_add (v k)
lemma da (v : Space) (k) (h : v ≠ 0) : HasDerivAt (fun t : ℝ => al (v+t•unit k)) (-(al v^2*v k/‖v‖)) 0 := by
  refine (((dn v k 0 (by simpa)).const_add 1).fun_inv (by positivity)).congr_deriv ?_
  --> ⊢ -((v + 0 • unit k).ofLp k / ‖v + 0 • unit k‖) / (1 + ‖v + 0 • unit k‖) ^ 2 = -(al v ^ 2 * v.ofLp k / ‖v‖)
  simp [al]; /-> ⊢ -(v.ofLp k / ‖v‖) / (1 + ‖v‖) ^ 2 = -(((1 + ‖v‖) ^ 2)⁻¹ * v.ofLp k / ‖v‖) -/ ring
lemma nsq (v : Space) : ‖v‖^2 = v 0*v 0+v 1*v 1+v 2*v 2 := by rw [← ip3, real_inner_self_eq_norm_sq]
lemma nullC (hψ : Test ψ) {i j} (h : j ≠ i) : Null fun x => (2*ψ x*inner ℝ (x i-x j) (gr ψ x i)+2*ψ x^2)/‖x i-x j‖ := by
  have b (v : Space) k : |v k/‖v‖| ≤ 1 := by rw [abs_div, abs_norm]; /-> ⊢ |v.ofLp k| / ‖v‖ ≤ 1 -/ exact div_le_one_of_le₀ (PiLp.norm_apply_le v k) (norm_nonneg _)
  have W k : WeakDeriv (unitOf i k) (fun x : Config 13 => (x i-x j) k/‖x i-x j‖) (fun x => (1-((x i-x j) k/‖x i-x j‖)^2)/‖x i-x j‖) := by
    refine .of_lines (Weight.mono (g := fun _ => 1) (by fun_prop) (Measurable.aestronglyMeasurable (by fun_prop)) fun x => b _ _) (Weight.mono (g := fun x => 1/‖x i-x j‖) (by fun_prop) (Measurable.aestronglyMeasurable (by fun_prop)) fun x => ?_) ?_
    --> x : Config 13  ⊢ |(1 - ((x i - x j).ofLp k / ‖x i - x j‖) ^ 2) / ‖x i - x j‖| ≤ 1 / ‖x i - x j‖
    · rw [abs_div, abs_norm]; gcongr
      --> ⊢ |1 - ((x i - x j).ofLp k / ‖x i - x j‖) ^ 2| ≤ 1
      rw [abs_of_nonneg (sub_nonneg.2 ((sq_le_one_iff_abs_le_one _).2 (b _ _)))]; /-> ⊢ 1 - ((x i - x j).ofLp k / ‖x i - x j‖) ^ 2 ≤ 1 -/ exact sub_le_self _ (sq_nonneg _)
    filter_upwards [ae_line_misses (Slice.relative h.symm 1).get (fun y => ⟨_, Slice.get_embed _ y⟩) 0 (unitOf i k)] with x hx
    --> x : Config 13;  hx : ∀ (t : ℝ), (Slice.relative ⋯ 1).get (x + t • unitOf i k) ≠ 0  ⊢ (long)
    simp only [Slice.relative_get, lni h] at hx ⊢
    --> hx : ∀ (t : ℝ), x i - x j + t • unit k ≠ 0
    --> ⊢ (Continuous fun t => (x i - x j + t • unit k).ofLp k / ‖x i - x j + t • unit k‖) ∧ {t | ¬HasDerivAt (fun t => (x i - x j + t • unit k).ofLp k / ‖x i - x j + t • unit k‖) ((1 - ((x i - x j + t • unit k).ofLp k / ‖x i - x j + t • unit k‖) ^ 2) / ‖x i - x j + t • unit k‖) t}.Countable
    generalize x i-x j = v at *
    --> v : Space;  hx : ∀ (t : ℝ), v + t • unit k ≠ 0
    --> ⊢ (Continuous fun t => (v + t • unit k).ofLp k / ‖v + t • unit k‖) ∧ {t | ¬HasDerivAt (fun t => (v + t • unit k).ofLp k / ‖v + t • unit k‖) ((1 - ((v + t • unit k).ofLp k / ‖v + t • unit k‖) ^ 2) / ‖v + t • unit k‖) t}.Countable
    have (t : ℝ) : HasDerivAt (fun t : ℝ => (v+t•unit k) k/‖v+t•unit k‖) ((1-((v+t•unit k) k/‖v+t•unit k‖)^2)/‖v+t•unit k‖) t :=
      have n := norm_ne_zero_iff.2 (hx t)
      ((dk v k t).fun_div (dn v k t (hx t)) n).congr_deriv (by field_simp)
    exact ⟨continuous_iff_continuousAt.2 fun t => (this t).continuousAt, Set.countable_empty.mono fun t ht => ht (this t)⟩
  refine (Null.sum univ fun k _ => nullW hψ (W k)).ae ?_
  --> ⊢ ∀ᵐ (x : Config 13), ∑ i_1, ((x i - x j).ofLp i_1 / ‖x i - x j‖ * (2 * ψ x * pd (unitOf i i_1) ψ x) + (1 - ((x i - x j).ofLp i_1 / ‖x i - x j‖) ^ 2) / ‖x i - x j‖ * ψ x ^ 2) = …
  filter_upwards [ae_distinct] with x hx
  --> x : Config 13;  hx : ∀ (i j : Fin 13), i ≠ j → x i ≠ x j
  have n := norm_ne_zero_iff.2 (sub_ne_zero.2 (hx i j h.symm))
  --> n : ‖x i - x j‖ ≠ 0
  generalize x i-x j = v at *
  --> v : Space;  n : ‖v‖ ≠ 0
  --> ⊢ ∑ i_1, (v.ofLp i_1 / ‖v‖ * (2 * ψ x * pd (unitOf i i_1) ψ x) + (1 - (v.ofLp i_1 / ‖v‖) ^ 2) / ‖v‖ * ψ x ^ 2) = (2 * ψ x * inner ℝ v (gr ψ x i) + 2 * ψ x ^ 2) / ‖v‖
  simp only [Fin.sum_univ_three, ip3, gr]
  field_simp
  --> ⊢ ψ x * (v.ofLp 0 * ‖v‖ ^ 2 * 2 * pd (unitOf i 0) ψ x + ψ x * (‖v‖ ^ 2 - v.ofLp 0 ^ 2) + (‖v‖ ^ 2 * 2 * v.ofLp 1 * pd (unitOf i 1) ψ x + ψ x * (‖v‖ ^ 2 - v.ofLp 1 ^ 2)) + (‖v‖ ^ 2 * 2 * v.ofLp 2 * pd (unitOf i 2) ψ x + ψ x * (‖v‖ ^ 2 - v.ofLp 2 ^ 2))) = ‖v‖ ^ 2 * 2 * ψ x * (v.ofLp 0 * pd (unitOf i 0) ψ x + v.ofLp 1 * pd (unitOf i 1) ψ x + v.ofLp 2 * pd (unitOf i 2) ψ x + ψ x)
  linear_combination ψ x^2*nsq v
lemma nullM (hψ : Test ψ) {i j l} (h : j ≠ i) (h' : l ≠ i) (a b c : ℕ) (hb : b ≠ 1) : Null fun x =>
    (2*ro (x i-x j)^a*ro (x i-x l)^b*ψ x*inner ℝ (uv (x i-x j)) (gr ψ x i)+
    (ro (x i-x j)^a*((1-ro (x i-x j))*(3-ro (x i-x j))+a*(1-ro (x i-x j))^2)*ro (x i-x l)^b+b*ro (x i-x j)^a*ro (x i-x l)^(b-2)*(1-ro (x i-x l))^2*inner ℝ (uv (x i-x j)) (uv (x i-x l)))*ψ x^2)*ro (x j-x l)^c := by
  have ta (i j) : Tempered fun x : Config 13 => al (x i-x j) := Tempered.inv (by fun_prop) one_pos (by simp)
  have tr (i j) : Tempered fun x : Config 13 => ro (x i-x j) := (Tempered.const 1).sub (ta i j)
  have T k : Tempered fun x : Config 13 => al (x i-x j)*(x i-x j) k*ro (x i-x j)^a*ro (x i-x l)^b*ro (x j-x l)^c :=
    ((((ta i j).mul (Tempered.coord (by fun_prop) k)).mul ((tr i j).pow a)).mul ((tr i l).pow b)).mul ((tr j l).pow c)
  refine (Null.sum univ fun k _ => nullW hψ ((T k).weakDeriv (unitOf i k))).ae ?_
  --> ⊢ ∀ᵐ (x : Config 13), ∑ i_1, (al (x i - x j) * (x i - x j).ofLp i_1 * ro (x i - x j) ^ a * ro (x i - x l) ^ b * ro (x j - x l) ^ c * (2 * ψ x * pd (unitOf i i_1) ψ x) + pd (unitOf i i_1) (fun x => al (x i - x j) * (x i - x j).ofLp i_1 * ro (x i - x j) ^ a * ro (x i - x l) ^ b * ro (x j - x l) ^ c) x * ψ x ^ 2) = …
  filter_upwards [ae_distinct, ae_all_iff.2 fun k => (T k).ae_differentiableAt] with x hx hd
  --> x : Config 13;  hx : ∀ (i j : Fin 13), i ≠ j → x i ≠ x j
  --> hd : ∀ (i_1 : Fin 3), DifferentiableAt ℝ (fun x => al (x i - x j) * (x i - x j).ofLp i_1 * ro (x i - x j) ^ a * ro (x i - x l) ^ b * ro (x j - x l) ^ c) x
  have n1 := sub_ne_zero.2 (hx i j h.symm)
  --> n1 : x i - x j ≠ 0
  have n2 := sub_ne_zero.2 (hx i l h'.symm)
  --> n2 : x i - x l ≠ 0
  have D k := pd_of_line (v := unitOf i k) (hd k) ((((((da _ k n1).fun_mul (dk (x i-x j) k 0)).fun_mul (((da _ k n1).const_sub 1).fun_pow a)).fun_mul (((da _ k n2).const_sub 1).fun_pow b)).mul_const (ro (x j-x l)^c)).congr_of_eventuallyEq (.of_forall fun t => by
    --> k : Fin 3;  t : ℝ  ⊢ (long)
    dsimp only; rw [lni h, lni h', lnj h, lnj h']; /-> ⊢ al (x i - x j + t • unit k) * (x i - x j + t • unit k).ofLp k * ro (x i - x j + t • unit k) ^ a * ro (x i - x l + t • unit k) ^ b * ro (x j - x l) ^ c = al (x i - x j + t • unit k) * (x i - x j + t • unit k).ofLp k * (1 - al (x i - x j + t • unit k)) ^ a * (1 - al (x i - x l + t • unit k)) ^ b * ro (x j - x l) ^ c -/ rfl))
  simp only [D, zero_smul, add_zero]
  clear D hd T ta tr
  generalize x i-x j = v at *
  --> v : Space;  n1 : v ≠ 0  ⊢ (long)
  generalize x i-x l = w at *
  --> w : Space;  n2 : w ≠ 0  ⊢ (long)
  generalize ro (x j-x l)^c = C
  --> C : ℝ  ⊢ (long)
  have e1 : a*ro v^(a-1)*(al v*(v 0*v 0+v 1*v 1+v 2*v 2)/‖v‖) = a*ro v^a := by
    rw [← nsq, sq, mul_div_assoc, mul_self_div_self, ← ro_eq]; /-> ⊢ ↑a * ro v ^ (a - 1) * ro v = ↑a * ro v ^ a -/ cases a <;> simp [pow_succ, mul_assoc]
  have e2 : b*ro w^(b-1)/‖w‖ = b*ro w^(b-2)*al w := by
    rw [div_eq_iff (norm_ne_zero_iff.2 n2), mul_assoc _ (al w), ← ro_eq]
    --> ⊢ ↑b * ro w ^ (b - 1) = ↑b * ro w ^ (b - 2) * ro w
    rcases b with _|_|b <;> simp_all [pow_succ, mul_assoc]
  have e3 : al v*(v 0*v 0+v 1*v 1+v 2*v 2)/‖v‖ = ro v := by rw [← nsq, sq, mul_div_assoc, mul_self_div_self, ← ro_eq]
  have e4 v : al v = 1-ro v := by simp [ro]
  simp only [Fin.sum_univ_three, ip3, gr, uv, PiLp.smul_apply, smul_eq_mul, e4, sub_sub_cancel] at e1 e2 e3 ⊢
  --> e1 : ↑a * ro v ^ (a - 1) * ((1 - ro v) * … / ‖v‖) = ↑a * ro v ^ a
  --> e2 : ↑b * ro w ^ (b - 1) / ‖w‖ = ↑b * ro w ^ (b - 2) * (1 - ro w)
  --> e3 : (1 - ro v) * (v.ofLp 0 * v.ofLp 0 + v.ofLp 1 * v.ofLp 1 + v.ofLp 2 * v.ofLp 2) / ‖v‖ = ro v
  --> ⊢ (long)
  linear_combination ψ x^2*C*((1-ro v)^2*ro w^b*e1+(1-ro v)*ro v^a*(1-ro w)^2*(v 0*w 0+v 1*w 1+v 2*w 2)*e2-(1-ro v)*ro v^a*ro w^b*e3)
end
end Lo
end
end

-- Module Defs
def Defs.Facts : Prop :=
  (∀ «a» : ℕ, «a» < (2 : ℕ) → (∀ «l» : ℕ, «l» < (6 : ℕ) → (Numerics.psd (80 : ℕ) fun «i» «j» : ℕ => (Numerics.«co» (Numerics.«qo» «a» «l» «i» «j»))))) ∧
  (Numerics.psd (20 : ℕ) fun «i» «j» : ℕ => (Numerics.«kc» «i» «j»)) ∧
  (∀ «a» : ℕ, «a» < (2 : ℕ) → (((∑ «b» ∈ Finset.range (2 : ℕ), ((Numerics.«cn» «b») * (Numerics.«kap» «a» «b»))) - (Numerics.«kap» «a» «a»)) ≤ (1 : ℝ))) ∧
  (∀ «a» : ℕ, «a» < (2 : ℕ) → (∀ «b» : ℕ, «b» < (2 : ℕ) → ((0 : ℝ) ≤ (Numerics.«cq» «a» «b»)))) ∧
  True
section
noncomputable section
namespace Lo
open QM Finset Numerics
lemma p1_eq (o n x) : p1 o n x = ∑ i ∈ range n, co (o+i)*x^i := by
  induction n generalizing o with
  --> ⊢ p1 o 0 x = ∑ i ∈ range 0, co (o + i) * x ^ i
  | zero => rw [p1]; /-> ⊢ (if 0 = 0 then 0 else co o + x * p1 (o + 1) (0 - 1) x) = ∑ i ∈ range 0, co (o + i) * x ^ i -/ simp
  | succ n h =>
    --> h : ∀ (o : ℕ), p1 o n x = ∑ i ∈ range n, co (o + i) * x ^ i
    --> ⊢ p1 o (n + 1) x = ∑ i ∈ range (n + 1), co (o + i) * x ^ i
    rw [p1, sum_range_succ']; simp [h, mul_sum]
    --> ⊢ co o + ∑ i ∈ range n, x * (co (o + 1 + i) * x ^ i) = ∑ k ∈ range n, co (o + (k + 1)) * x ^ (k + 1) + co o
    rw [add_comm]; congr! 2; /-> a✝ : x✝ ∈ range n  ⊢ x * (co (o + 1 + x✝) * x ^ x✝) = co (o + (x✝ + 1)) * x ^ (x✝ + 1) -/ ring_nf
def SS (ψ : ℝ) (u v : Space) (P : ℕ → Space) (m : ℕ) : ℝ := if m=0 then ψ else inner ℝ (if m<4 then u else v) (P ((m+2)%3))
def fm (A : ℕ → ℝ) (ψ : ℝ) (u v : Space) (P : ℕ → Space) : ℝ :=
  ∑ t ∈ range 22, SS ψ u v P (im t)*A t*SS ψ u v P (jm t)+∑ t ∈ range 4, A (22+t)*inner ℝ (P (t/2)) (P (t%2*2))
def v3 {α} (a b c : α) (n : ℕ) := if n=0 then a else if n=1 then b else c
lemma fm_eq (A ψ u v p q r) : fm A ψ u v (v3 p q r) = ψ*A 0*ψ+ψ*A 1*inner ℝ u p+inner ℝ u p*A 2*inner ℝ u p+inner ℝ u p*A 3*inner ℝ u q+ψ*A 4*inner ℝ v p+ψ*A 5*inner ℝ v r+inner ℝ u p*A 6*inner ℝ v p+inner ℝ u p*A 7*inner ℝ v r+ψ*A 8*inner ℝ u q+inner ℝ u q*A 9*inner ℝ v p+inner ℝ u q*A 10*inner ℝ v r+ψ*A 11*inner ℝ u r+inner ℝ u p*A 12*inner ℝ u r+inner ℝ u q*A 13*inner ℝ u r+inner ℝ v p*A 14*inner ℝ v p+inner ℝ v p*A 15*inner ℝ v r+ψ*A 16*inner ℝ v q+inner ℝ v p*A 17*inner ℝ v q+inner ℝ v q*A 18*inner ℝ v r+inner ℝ u r*A 19*inner ℝ v p+inner ℝ u p*A 20*inner ℝ v q+inner ℝ u r*A 21*inner ℝ v q+(A 22*inner ℝ p p+A 23*inner ℝ p r+A 24*inner ℝ q p+A 25*inner ℝ q r) := by
  simp [fm, sum_range_succ, SS, im, jm, v3]
lemma fm_add (A B : ℕ → ℝ) (ψ u v P) : fm (fun t => A t+B t) ψ u v P = fm A ψ u v P+fm B ψ u v P := by
  simp only [fm, mul_add, add_mul, sum_add_distrib]; ring
lemma fm_sub (A B : ℕ → ℝ) (ψ u v P) : fm (fun t => A t-B t) ψ u v P = fm A ψ u v P-fm B ψ u v P := by
  simp only [fm, mul_sub, sub_mul, sum_sub_distrib]; ring
lemma fm_mul (c : ℝ) (B : ℕ → ℝ) (ψ u v P) : fm (fun t => c*B t) ψ u v P = c*fm B ψ u v P := by
  simp only [fm, mul_add, mul_sum]; /-> ⊢ ∑ x ∈ range 22, SS ψ u v P (im x) * (c * B x) * SS ψ u v P (jm x) + ∑ x ∈ range 4, c * B (22 + x) * inner ℝ (P (x / 2)) (P (x % 2 * 2)) = ∑ i ∈ range 22, c * (SS ψ u v P (im i) * B i * SS ψ u v P (jm i)) + ∑ i ∈ range 4, c * (B (22 + i) * inner ℝ (P (i / 2)) (P (i % 2 * 2))) -/ congr! 2 <;> ring
def TF (ψ : ℝ) (a b d : ℕ) (x y z p q r : Space) := fm (fun t => TA a b d t (ro (x-y)) (ro (x-z)) (ro (y-z)) (inner ℝ (uv (x-y)) (uv (x-z)))) ψ (uv (x-y)) (uv (x-z)) (v3 p q r)
def QF (ψ : ℝ) (a b d : ℕ) (A B p q r : Space) := fm (fun t => QA a b d t (ro A) (ro B) (inner ℝ (uv A) (uv B))) ψ (uv A) (uv B) (v3 p q r)
def T6 (ψ : ℝ) (a b d : ℕ) (x y z p q r : Space) := TF ψ a b d x y z p q r+TF ψ a d b x z y p r q+TF ψ b d a y z x q r p+TF ψ b a d y x z q p r+TF ψ d a b z x y r p q+TF ψ d b a z y x r q p
def KK (a b : ℕ) (r : ℝ) := ∑ k ∈ range 100, kw a b k*Real.exp (-ka k*r^2)
def PF (ψ : ℝ) (a b : ℕ) (A p q : Space) := fm (fun t => PC a b t (ro A)) ψ (uv A) (uv A) (v3 p q q)+g0 a b*((2*ψ*inner ℝ A p+2*sm a*ψ^2)/‖A‖)+kap a b*inner ℝ p p+((if a=b then 1 else -1)/‖A‖/2-KK a b ‖A‖-en a b)*ψ^2
lemma gram {n} (B : ℕ → ℕ → ℝ) (h : psd n B) (P : ℕ → Space) (e w : Space) (he : inner ℝ e e = 1) (hw : inner ℝ e w = 0) (h1 : inner ℝ w w ≤ 1) :
    0 ≤ ∑ i ∈ range n, ∑ j ∈ range n, B i j*(inner ℝ (P i) (P j)-inner ℝ e (P i)*inner ℝ e (P j)-inner ℝ w (P i)*inner ℝ w (P j)) := by
  let Z i := P i-inner ℝ e (P i)•e-inner ℝ w (P i)•w
  refine (add_nonneg (add_nonneg (add_nonneg (h (Z · 0)) (h (Z · 1))) (h (Z · 2))) (mul_nonneg (sub_nonneg.2 h1) (h fun i => inner ℝ w (P i)))).trans_eq ?_
  --> ⊢ ∑ i ∈ range n, ∑ j ∈ range n, (Z i).ofLp 0 * B i j * (Z j).ofLp 0 + ∑ i ∈ range n, ∑ j ∈ range n, (Z i).ofLp 1 * B i j * (Z j).ofLp 1 + ∑ i ∈ range n, ∑ j ∈ range n, (Z i).ofLp 2 * B i j * (Z j).ofLp 2 + (1 - inner ℝ w w) * ∑ i ∈ range n, ∑ j ∈ range n, inner ℝ w (P i) * B i j * inner ℝ w (P j) = …
  simp only [mul_sum, ← sum_add_distrib]
  --> ⊢ ∑ x ∈ range n, ∑ x_1 ∈ range n, ((Z x).ofLp 0 * B x x_1 * (Z x_1).ofLp 0 + (Z x).ofLp 1 * B x x_1 * (Z x_1).ofLp 1 + (Z x).ofLp 2 * B x x_1 * (Z x_1).ofLp 2 + (1 - inner ℝ w w) * (inner ℝ w (P x) * B x x_1 * inner ℝ w (P x_1))) = …
  refine sum_congr rfl fun i _ => sum_congr rfl fun j _ => ?_
  --> i : ℕ;  x✝¹ : i ∈ range n;  j : ℕ;  x✝ : j ∈ range n
  --> ⊢ (Z i).ofLp 0 * B i j * (Z j).ofLp 0 + (Z i).ofLp 1 * B i j * (Z j).ofLp 1 + (Z i).ofLp 2 * B i j * (Z j).ofLp 2 + (1 - inner ℝ w w) * (inner ℝ w (P i) * B i j * inner ℝ w (P j)) = …
  have := ip3 (Z i) (Z j)
  --> this : inner ℝ (Z i) (Z j) = (Z i).ofLp 0 * (Z j).ofLp 0 + (Z i).ofLp 1 * (Z j).ofLp 1 + (Z i).ofLp 2 * (Z j).ofLp 2
  conv_lhs at this => simp only [Z, inner_sub_left, inner_sub_right, real_inner_smul_left, real_inner_smul_right, he, hw, real_inner_comm e w, real_inner_comm e (P i), real_inner_comm w (P i)]
  --> this : inner ℝ (P i) (P j) - inner ℝ e (P i) * inner ℝ e (P j) - inner ℝ w (P i) * inner ℝ w (P j) - (inner ℝ e (P j) * inner ℝ e (P i) - inner ℝ e (P j) * (inner ℝ e (P i) * 1) - inner ℝ e (P j) * (inner ℝ w (P i) * 0)) - (inner ℝ w (P j) * inner ℝ w (P i) - inner ℝ w (P j) * (inner ℝ e (P i) * 0) - inner ℝ w (P j) * (inner ℝ w (P i) * inner ℝ w w)) = …
  linear_combination -B i j*this
end Lo
end
end

-- Module Geo
section
noncomputable section
namespace Lo
open QM Finset Numerics
set_option maxHeartbeats 1000000
lemma chart (A B : Space) (h0 : A ≠ 0) (h1 : ‖A‖ ≤ ‖B‖) (h2 : ‖B‖ ≤ ‖B-A‖) : ∃ x y z : ℝ, (0 ≤ x ∧ x ≤ 1) ∧ (0 ≤ y ∧ y ≤ 1) ∧ (0 ≤ z ∧ z ≤ 1) ∧ ∃ e w : Space, inner ℝ e e = 1 ∧ inner ℝ e w = 0 ∧
    uv A = x•e ∧ uv B = XX x y z•e+w ∧ uv (B-A) = (DD x y z)⁻¹•((XX x y z-ta x y)•e+w) ∧ ro A = x ∧ ro B = rb x y ∧ ro (B-A) = RR 0 x y z := by
  have a0 := norm_pos_iff.2 h0
  --> a0 : 0 < ‖A‖
  have b0 := a0.trans_le h1
  --> b0 : 0 < ‖B‖
  obtain ⟨z,z0,z1,hz⟩ : ∃ z : ℝ, 0 ≤ z ∧ z ≤ 1 ∧ ‖B-A‖ = ‖B‖+z*‖A‖ := ⟨(‖B-A‖-‖B‖)/‖A‖, div_nonneg (by linarith) a0.le, (div_le_one a0).2 (by linarith [norm_sub_le B A]), by field_simp; /-> ⊢ ‖B - A‖ = ‖B‖ + (‖B - A‖ - ‖B‖) -/ ring⟩
  have ip : inner ℝ A B = (‖A‖^2+‖B‖^2-(‖B‖+z*‖A‖)^2)/2 := by rw [← hz, norm_sub_sq_real, real_inner_comm]; /-> ⊢ inner ℝ B A = (‖A‖ ^ 2 + ‖B‖ ^ 2 - (‖B‖ ^ 2 - 2 * inner ℝ B A + ‖A‖ ^ 2)) / 2 -/ ring
  let x := ‖A‖/(1+‖A‖); let y := 1-(1+‖A‖)/(1+‖B‖)
  have t : ta x y = ‖A‖/(1+‖B‖) := by simp only [ta,x,y,sub_sub_cancel]; /-> ⊢ ‖A‖ / (1 + ‖A‖) * ((1 + ‖A‖) / (1 + ‖B‖)) = ‖A‖ / (1 + ‖B‖) -/ field_simp
  have r : rb x y = ‖B‖/(1+‖B‖) := by simp only [rb,x,y,sub_sub_cancel]; field_simp; /-> ⊢ 1 + ‖B‖ - (1 + ‖A‖ - ‖A‖) = ‖B‖ -/ ring
  have d : DD x y z = (1+(‖B‖+z*‖A‖))/(1+‖B‖) := by rw [DD,t]; field_simp; /-> ⊢ 1 + ‖B‖ + z * ‖A‖ = 1 + (‖B‖ + z * ‖A‖) -/ ring
  refine ⟨x,y,z,⟨by positivity, (div_le_one (by positivity)).2 (by linarith)⟩,⟨sub_nonneg.2 ((div_le_one (by positivity)).2 (by linarith)), sub_le_self _ (by positivity)⟩,⟨z0,z1⟩,‖A‖⁻¹•A, uv B-XX x y z•‖A‖⁻¹•A,?_,?_,?_,?_,?_,?_,?_,?_⟩
  --> ⊢ inner ℝ (‖A‖⁻¹ • A) (‖A‖⁻¹ • A) = 1
  · rw [real_inner_smul_left, real_inner_smul_right, real_inner_self_eq_norm_sq]; /-> ⊢ ‖A‖⁻¹ * (‖A‖⁻¹ * ‖A‖ ^ 2) = 1 -/ field_simp
  --> ⊢ inner ℝ (‖A‖⁻¹ • A) (uv B - XX x y z • ‖A‖⁻¹ • A) = 0
  · simp only [uv, inner_sub_right, real_inner_smul_left, real_inner_smul_right, ip, real_inner_self_eq_norm_sq A, XX, t, r, al]; field_simp; /-> ⊢ ‖A‖ ^ 2 + ‖B‖ ^ 2 - (‖B‖ + ‖A‖ * z) ^ 2 - ‖A‖ * (‖A‖ * (1 - z ^ 2) - ‖B‖ * z * 2) = (1 + ‖B‖) * ‖A‖ * 2 * 0 -/ ring
  --> ⊢ uv A = x • ‖A‖⁻¹ • A
  · simp only [uv, al, x]; match_scalars; /-> ⊢ (1 + ‖A‖)⁻¹ * 1 = ‖A‖ / (1 + ‖A‖) * (‖A‖⁻¹ * 1) -/ field_simp
  --> ⊢ uv B = XX x y z • ‖A‖⁻¹ • A + (uv B - XX x y z • ‖A‖⁻¹ • A)
  · simp
  --> ⊢ uv (B - A) = (DD x y z)⁻¹ • ((XX x y z - ta x y) • ‖A‖⁻¹ • A + (uv B - XX x y z • ‖A‖⁻¹ • A))
  · simp only [uv, al, d, t, hz]; /-> ⊢ (1 + (‖B‖ + z * ‖A‖))⁻¹ • (B - A) = ((1 + (‖B‖ + z * ‖A‖)) / (1 + ‖B‖))⁻¹ • ((XX x y z - ‖A‖ / (1 + ‖B‖)) • ‖A‖⁻¹ • A + ((1 + ‖B‖)⁻¹ • B - XX x y z • ‖A‖⁻¹ • A)) -/ match_scalars <;> field_simp <;> ring
  --> ⊢ ro A = x
  · simp only [ro_eq, al, x]; /-> ⊢ (1 + ‖A‖)⁻¹ * ‖A‖ = ‖A‖ / (1 + ‖A‖) -/ ring
  --> ⊢ ro B = rb x y
  · simp only [ro_eq, al, r]; /-> ⊢ (1 + ‖B‖)⁻¹ * ‖B‖ = ‖B‖ / (1 + ‖B‖) -/ ring
  --> ⊢ ro (B - A) = RR 0 x y z
  · simp only [RR, ↓reduceIte, d, ro, al, hz, x, y]; field_simp; /-> ⊢ (1 + (‖B‖ + z * ‖A‖) - 1) * (1 + ‖A‖) = (1 + (‖B‖ + z * ‖A‖)) * (1 + ‖A‖) - (1 + ‖A‖ - ‖A‖) * (1 + ‖B‖ - (1 + ‖B‖ - (1 + ‖A‖))) -/ ring
lemma psA {T x y z} (h : PS 7 0 fun e => EN T e x y z) : psd 7 fun u v => MA T u v x y z := fun c => (h c).trans_eq (by
  --> ⊢ ∑ i ∈ range 7, ∑ j ∈ range 7, c i * (fun i j => if j ≤ i then (fun e => EN T e x y z) (0 + i * (i + 1) / 2 + j) else 0) i j * c j = ∑ i ∈ range 7, ∑ j ∈ range 7, c i * (fun u v => MA T u v x y z) i j * c j
  simp [sum_range_succ, EN, tx, tz]; ring)
lemma psB {T x y z} (h : PS 3 28 fun e => EN T e x y z) : psd 3 fun u v => MB T u v x y z := fun c => (h c).trans_eq (by
  --> ⊢ ∑ i ∈ range 3, ∑ j ∈ range 3, c i * (fun i j => if j ≤ i then (fun e => EN T e x y z) (28 + i * (i + 1) / 2 + j) else 0) i j * c j = ∑ i ∈ range 3, ∑ j ∈ range 3, c i * (fun u v => MB T u v x y z) i j * c j
  simp [sum_range_succ, EN, tx, tz]; ring)
lemma sw4 (a b c d : Finset ℕ) (f : ℕ → ℕ → ℕ → ℕ → ℝ) : ∑ i ∈ a, ∑ j ∈ b, ∑ k ∈ c, ∑ l ∈ d, f i j k l = ∑ k ∈ c, ∑ l ∈ d, ∑ i ∈ a, ∑ j ∈ b, f i j k l := …  -- left out, as it's much like another proof
lemma pm3 {p} (h : p ∈ range 6) (m) : pm p m < 3 := by rw [mem_range] at h; unfold pm; /-> h : p < 6  ⊢ (if m = 0 then p / 2 else (p / 2 + (1 + p % 2) * m) % 3) < 3 -/ split_ifs <;> omega
lemma core {T x y z} (hA : psd 7 fun u v => MA T u v x y z) (hB : psd 3 fun u v => MB T u v x y z) (ψ) (P : ℕ → Space) (e w : Space) (he : inner ℝ e e = 1) (hw : inner ℝ e w = 0) (h1 : inner ℝ w w ≤ 1)
    (U : ℕ → ℕ → Space) (hU : ∀ i j, U i j = VV i j 0 x y z•e+VV i j 1 x y z•w) :
    0 ≤ ∑ p ∈ range 6, fm (fun t => AA T p t x y z) ψ (U (pm p 0) (pm p 1)) (U (pm p 0) (pm p 2)) fun m => P (pm p m) := by
  have S {p} (hp : p ∈ range 6) {m} (hm : m<7) : SS ψ (U (pm p 0) (pm p 1)) (U (pm p 0) (pm p 2)) (fun m => P (pm p m)) m = ∑ u ∈ range 7, SS ψ e w P u*LL p m u x y z := by
    by_cases m0 : m=0
    --> m0 : m = 0
    · simp [m0, SS, LL]
    --> m0 : ¬m = 0
    have : (if m<4 then U (pm p 0) (pm p 1) else U (pm p 0) (pm p 2)) = U (pm p 0) (pm p ((m+2)/3)) := by split_ifs <;> exact congrArg _ (congrArg _ (by omega))
    rw [SS, this]
    --> ⊢ (if m = 0 then ψ else inner ℝ (U (pm p 0) (pm p ((m + 2) / 3))) (P (pm p ((m + 2) % 3)))) = …
    simp only [LL, m0, if_false, hU]
    --> ⊢ inner ℝ (VV (pm p 0) (pm p ((m + 2) / 3)) 0 x y z • e + VV (pm p 0) (pm p ((m + 2) / 3)) 1 x y z • w) (P (pm p ((m + 2) % 3))) = ∑ x_1 ∈ range 7, SS ψ e w P x_1 * if x_1 = 1 + pm p ((m + 2) % 3) ∨ x_1 = 4 + pm p ((m + 2) % 3) then VV (pm p 0) (pm p ((m + 2) / 3)) ((x_1 - 1) / 3) x y z else 0
    have := pm3 hp ((m+2)%3)
    --> this : pm p ((m + 2) % 3) < 3
    generalize pm p ((m+2)%3) = k at this ⊢
    --> k : ℕ;  this : k < 3
    --> ⊢ inner ℝ … (P k) = ∑ x_1 ∈ range 7, SS ψ e w P x_1 * if x_1 = 1 + k ∨ x_1 = 4 + k then … else 0
    interval_cases k <;> simp [sum_range_succ, SS, inner_add_left, real_inner_smul_left] <;> ring
  have B : ∑ p ∈ range 6, ∑ t ∈ range 4, AA T p (22+t) x y z*inner ℝ (P (pm p (t/2))) (P (pm p (t%2*2))) = ∑ u ∈ range 3, ∑ v ∈ range 3, MB T u v x y z*inner ℝ (P u) (P v) := by
    simp only [MB, sum_mul]; rw [sw4]
    --> ⊢ … = ∑ k ∈ range 6, ∑ l ∈ range 4, ∑ i ∈ range 3, ∑ j ∈ range 3, (if i = pm k (l / 2) ∧ j = pm k (l % 2 * 2) then AA T k (22 + l) x y z else 0) * inner ℝ (P i) (P j)
    refine sum_congr rfl fun p hp => sum_congr rfl fun t _ => ?_
    --> p : ℕ;  hp : p ∈ range 6;  t : ℕ;  x✝ : t ∈ range 4
    --> ⊢ … = ∑ i ∈ range 3, ∑ j ∈ range 3, (if i = pm p (t / 2) ∧ j = pm p (t % 2 * 2) then AA T p (22 + t) x y z else 0) * inner ℝ (P i) (P j)
    simp [ite_and, pm3 hp]
  have G := gram _ hB P e w he hw h1
  --> G : 0 ≤ ∑ i ∈ range 3, ∑ j ∈ range 3, MB T i j x y z * (inner ℝ (P i) (P j) - inner ℝ e (P i) * inner ℝ e (P j) - inner ℝ w (P i) * inner ℝ w (P j))
  have A := hA (SS ψ e w P)
  simp only [MA, mul_add, add_mul, sum_add_distrib] at A
  --> A : 0 ≤ ∑ x_1 ∈ range 7, ∑ x_2 ∈ range 7, (SS ψ e w P x_1 * ∑ p ∈ range 6, ∑ t ∈ range 22, LL p (im t) x_1 x y z * AA T p t x y z * LL p (jm t) x_2 x y z) * SS ψ e w P x_2 + ∑ x_1 ∈ range 7, ∑ x_2 ∈ range 7, (SS ψ e w P x_1 * if 0 < x_1 ∧ (x_1 + 2) / 3 = (x_2 + 2) / 3 then MB T ((x_1 + 2) % 3) ((x_2 + 2) % 3) x y z else 0) * SS ψ e w P x_2
  simp only [fm, sum_add_distrib, B]
  --> ⊢ 0 ≤ ∑ x_1 ∈ range 6, ∑ x_2 ∈ range 22, SS ψ (U (pm x_1 0) (pm x_1 1)) (U (pm x_1 0) (pm x_1 2)) (fun m => P (pm x_1 m)) (im x_2) * AA T x_1 x_2 x y z * SS ψ (U (pm x_1 0) (pm x_1 1)) (U (pm x_1 0) (pm x_1 2)) (fun m => P (pm x_1 m)) (jm x_2) + ∑ u ∈ range 3, ∑ v ∈ range 3, MB T u v x y z * inner ℝ (P u) (P v)
  refine (add_nonneg A G).trans_eq ?_
  rw [add_assoc]; refine congrArg₂ _ ?_ ?_
  --> ⊢ ∑ x_1 ∈ range 7, ∑ x_2 ∈ range 7, (SS ψ e w P x_1 * ∑ p ∈ range 6, ∑ t ∈ range 22, LL p (im t) x_1 x y z * AA T p t x y z * LL p (jm t) x_2 x y z) * SS ψ e w P x_2 = …
  · simp only [mul_sum, sum_mul]; rw [sw4]
    --> ⊢ ∑ k ∈ range 6, ∑ l ∈ range 22, ∑ i ∈ range 7, ∑ j ∈ range 7, SS ψ e w P i * (LL k (im l) i x y z * AA T k l x y z * LL k (jm l) j x y z) * SS ψ e w P j = …
    refine sum_congr rfl fun p hp => sum_congr rfl fun t ht => ?_
    --> p : ℕ;  hp : p ∈ range 6;  t : ℕ;  ht : t ∈ range 22
    --> ⊢ ∑ i ∈ range 7, ∑ j ∈ range 7, SS ψ e w P i * (LL p (im t) i x y z * AA T p t x y z * LL p (jm t) j x y z) * SS ψ e w P j = SS ψ (U (pm p 0) (pm p 1)) (U (pm p 0) (pm p 2)) (fun m => P (pm p m)) (im t) * AA T p t x y z * SS ψ (U (pm p 0) (pm p 1)) (U (pm p 0) (pm p 2)) (fun m => P (pm p m)) (jm t)
    have := (by decide : ∀ t ∈ range 22, im t<7 ∧ jm t<7) t ht
    --> this : im t < 7 ∧ jm t < 7
    rw [S hp this.1, S hp this.2, mul_right_comm, sum_mul_sum]; simp only [sum_mul]
    --> ⊢ … = ∑ x_1 ∈ range 7, ∑ i ∈ range 7, SS ψ e w P x_1 * LL p (im t) x_1 x y z * (SS ψ e w P i * LL p (jm t) i x y z) * AA T p t x y z
    refine sum_congr rfl fun _ _ => sum_congr rfl fun _ _ => by ring
  --> ⊢ ∑ x_1 ∈ range 7, ∑ x_2 ∈ range 7, (SS ψ e w P x_1 * if 0 < x_1 ∧ (x_1 + 2) / 3 = (x_2 + 2) / 3 then MB T ((x_1 + 2) % 3) ((x_2 + 2) % 3) x y z else 0) * SS ψ e w P x_2 + ∑ i ∈ range 3, ∑ j ∈ range 3, MB T i j x y z * (inner ℝ (P i) (P j) - inner ℝ e (P i) * inner ℝ e (P j) - inner ℝ w (P i) * inner ℝ w (P j)) = …
  · simp [sum_range_succ, SS]; ring
def Cube := ∀ T < 8, ∀ x y z : ℝ, 0 ≤ x ∧ x ≤ 1 → 0 ≤ y ∧ y ≤ 1 → 0 ≤ z ∧ z ≤ 1 → (PS 7 0 fun e => EN T e x y z) ∧ (PS 3 28 fun e => EN T e x y z) ∧ PS 1 34 fun e => EN T e x y z
lemma fm3 (A ψ u v P) : fm A ψ u v P = fm A ψ u v (v3 (P 0) (P 1) (P 2)) := by
  rw [fm_eq]; simp [fm, sum_range_succ, SS, im, jm]
lemma tri0 (h : Cube) (ψ) {a b d} (ha : a<2) (hb : b<2) (hd : d<2) (X Y Z p q r : Space) (h0 : X ≠ Y) (h1 : ‖X-Y‖ ≤ ‖X-Z‖) (h2 : ‖X-Z‖ ≤ ‖Y-Z‖) : 0 ≤ T6 ψ a b d X Y Z p q r := by
  obtain ⟨x,y,z,hx,hy,hz,e,w,he,hw,u2,u1,u0,r2,r1,r0⟩ := chart (X-Y) (X-Z) (sub_ne_zero.2 h0) h1 (by simpa)
  --> x y z : ℝ;  hx : 0 ≤ x ∧ x ≤ 1;  hy : 0 ≤ y ∧ y ≤ 1;  hz : 0 ≤ z ∧ z ≤ 1;  e w : Space
  --> he : inner ℝ e e = 1;  hw : inner ℝ e w = 0;  u2 : uv (X - Y) = x • e
  --> u1 : uv (X - Z) = XX x y z • e + w
  --> u0 : uv (X - Z - (X - Y)) = (DD x y z)⁻¹ • ((XX x y z - ta x y) • e + w);  r2 : ro (X - Y) = x
  --> r1 : ro (X - Z) = rb x y;  r0 : ro (X - Z - (X - Y)) = RR 0 x y z
  rw [sub_sub_sub_cancel_left] at u0 r0
  --> u0 : uv (Y - Z) = (DD x y z)⁻¹ • ((XX x y z - ta x y) • e + w);  r0 : ro (Y - Z) = RR 0 x y z
  obtain ⟨A,B,C⟩ := h (a*4+b*2+d) (by omega) x y z hx hy hz
  --> A : PS 7 0 fun e => EN (a * 4 + b * 2 + d) e x y z
  --> B : PS 3 28 fun e => EN (a * 4 + b * 2 + d) e x y z
  --> C : PS 1 34 fun e => EN (a * 4 + b * 2 + d) e x y z
  have hw' := (real_inner_comm e w).trans hw
  --> hw' : inner ℝ w e = 0
  have ww : inner ℝ w w = rb x y^2-XX x y z^2 := by
    rw [← r1, ← uv_sq, u1]; simp only [inner_add_left, inner_add_right, real_inner_smul_left, real_inner_smul_right, he, hw, hw']; /-> ⊢ inner ℝ w w = XX x y z * (XX x y z * 1) + XX x y z * 0 + (XX x y z * 0 + inner ℝ w w) - XX x y z ^ 2 -/ ring
  have C : inner ℝ w w ≤ hh x y z^2 := by have := C fun _ => 1; simp [EN] at this; /-> this : 0 ≤ hh x y z ^ 2 - rb x y ^ 2 + XX x y z ^ 2 -/ linarith
  have c : inner ℝ (uv (X-Y)) (uv (X-Z)) = CC 0 x y z ∧ inner ℝ (uv (Y-Z)) (uv (Y-X)) = CC 1 x y z ∧ inner ℝ (uv (Z-X)) (uv (Z-Y)) = CC 2 x y z := by
    simp only [uv_rev Y X, uv_rev Z, u0, u1, u2, inner_neg_left, inner_neg_right, inner_add_left, inner_add_right, real_inner_smul_left, real_inner_smul_right, he, hw, hw', ww]
    --> ⊢ XX x y z * (x * 1) + x * 0 = CC 0 x y z ∧ -(x * ((DD x y z)⁻¹ * ((XX x y z - ta x y) * 1 + 0))) = CC 1 x y z ∧ - -((DD x y z)⁻¹ * ((XX x y z - ta x y) * (XX x y z * 1) + XX x y z * 0) + (DD x y z)⁻¹ * ((XX x y z - ta x y) * 0 + (rb x y ^ 2 - XX x y z ^ 2))) = CC 2 x y z
    refine ⟨?_,?_,?_⟩ <;> norm_num only [CC, if_true, if_false] <;> ring
  obtain ⟨v,rfl,v1,v2⟩ : ∃ v, w = hh x y z•v ∧ inner ℝ e v = 0 ∧ inner ℝ v v ≤ 1 := by
    by_cases k : hh x y z = 0
    --> k : hh x y z = 0
    · exact ⟨0, by simpa [k] using C, by simp⟩
    --> k : ¬hh x y z = 0
    refine ⟨(hh x y z)⁻¹•w, by simp [k], by simp [real_inner_smul_right, hw], ?_⟩
    --> ⊢ inner ℝ ((hh x y z)⁻¹ • w) ((hh x y z)⁻¹ • w) ≤ 1
    rw [real_inner_smul_left, real_inner_smul_right]
    --> ⊢ (hh x y z)⁻¹ * ((hh x y z)⁻¹ * inner ℝ w w) ≤ 1
    exact le_of_eq_of_le (by ring) (div_le_one_of_le₀ C (sq_nonneg _))
  obtain ⟨U,hU⟩ : ∃ U : ℕ → ℕ → Space, ∀ i j, U i j = VV i j 0 x y z•e+VV i j 1 x y z•v := ⟨_, fun _ _ => rfl⟩
  have u : U 0 1 = uv (X-Y) ∧ U 0 2 = uv (X-Z) ∧ U 1 2 = uv (Y-Z) ∧ U 1 0 = uv (Y-X) ∧ U 2 0 = uv (Z-X) ∧ U 2 1 = uv (Z-Y) := by
    simp only [uv_rev Y X, uv_rev Z, u0, u1, u2, hU]
    refine ⟨?_,?_,?_,?_,?_,?_⟩ <;> norm_num only [VV, UU, if_true, if_false] <;> module
  have t : ty (a*4+b*2+d) 0 = a ∧ ty (a*4+b*2+d) 1 = b ∧ ty (a*4+b*2+d) 2 = d := by simp [ty]; /-> ⊢ (a * 4 + b * 2 + d) / 4 = a ∧ (a * 4 + b * 2 + d) / 2 % 2 = b ∧ (a * 4 + b * 2 + d) % 2 = d -/ omega
  refine (core (psA A) (psB B) ψ (v3 p q r) e v he v1 v2 U hU).trans_eq ?_
  --> ⊢ (∑ p_1 ∈ range 6, fm (fun t => AA (a * 4 + b * 2 + d) p_1 t x y z) ψ (U (pm p_1 0) (pm p_1 1)) (U (pm p_1 0) (pm p_1 2)) fun m => v3 p q r (pm p_1 m)) = T6 ψ a b d X Y Z p q r
  rw [sum_congr rfl fun _ _ => fm3 ..]
  --> ⊢ ∑ x_1 ∈ range 6, fm (fun t => AA (a * 4 + b * 2 + d) x_1 t x y z) ψ (U (pm x_1 0) (pm x_1 1)) (U (pm x_1 0) (pm x_1 2)) (v3 (v3 p q r (pm x_1 0)) (v3 p q r (pm x_1 1)) (v3 p q r (pm x_1 2))) = T6 ψ a b d X Y Z p q r
  simp only [T6, TF, real_inner_comm (uv (X-Y)) (uv (X-Z)), real_inner_comm (uv (Y-Z)) (uv (Y-X)), real_inner_comm (uv (Z-X)) (uv (Z-Y)), c, ro_rev Y X, ro_rev Z, r0, r1, r2]
  simp [sum_range_succ, AA, pm, t, u, v3, RR]
lemma tri (h : Cube) (ψ) {a b d} (ha : a<2) (hb : b<2) (hd : d<2) (X Y Z p q r : Space) (h0 : X ≠ Y) (h1 : X ≠ Z) (h2 : Y ≠ Z) : 0 ≤ T6 ψ a b d X Y Z p q r := by
  have a1 := tri0 h ψ ha hb hd X Y Z p q r h0
  --> a1 : ‖X - Y‖ ≤ ‖X - Z‖ → ‖X - Z‖ ≤ ‖Y - Z‖ → 0 ≤ T6 ψ a b d X Y Z p q r
  have a2 := tri0 h ψ ha hd hb X Z Y p r q h1
  --> a2 : ‖X - Z‖ ≤ ‖X - Y‖ → ‖X - Y‖ ≤ ‖Z - Y‖ → 0 ≤ T6 ψ a d b X Z Y p r q
  have a3 := tri0 h ψ hb hd ha Y Z X q r p h2
  --> a3 : ‖Y - Z‖ ≤ ‖Y - X‖ → ‖Y - X‖ ≤ ‖Z - X‖ → 0 ≤ T6 ψ b d a Y Z X q r p
  have a4 := tri0 h ψ hb ha hd Y X Z q p r h0.symm
  --> a4 : ‖Y - X‖ ≤ ‖Y - Z‖ → ‖Y - Z‖ ≤ ‖X - Z‖ → 0 ≤ T6 ψ b a d Y X Z q p r
  have a5 := tri0 h ψ hd ha hb Z X Y r p q h1.symm
  --> a5 : ‖Z - X‖ ≤ ‖Z - Y‖ → ‖Z - Y‖ ≤ ‖X - Y‖ → 0 ≤ T6 ψ d a b Z X Y r p q
  have a6 := tri0 h ψ hd hb ha Z Y X r q p h2.symm
  --> a6 : ‖Z - Y‖ ≤ ‖Z - X‖ → ‖Z - X‖ ≤ ‖Y - X‖ → 0 ≤ T6 ψ d b a Z Y X r q p
  simp only [T6, norm_sub_rev Y X, norm_sub_rev Z] at a1 a2 a3 a4 a5 a6 ⊢
  --> a1 : ‖X - Y‖ ≤ ‖X - Z‖ → ‖X - Z‖ ≤ ‖Y - Z‖ → 0 ≤ TF ψ a b d X Y Z p q r + TF ψ a d b X Z Y p r q + TF ψ b d a Y Z X q r p + TF ψ b a d Y X Z q p r + TF ψ d a b Z X Y r p q + TF ψ d b a Z Y X r q p
  --> a2 : ‖X - Z‖ ≤ ‖X - Y‖ → ‖X - Y‖ ≤ ‖Y - Z‖ → 0 ≤ TF ψ a d b X Z Y p r q + TF ψ a b d X Y Z p q r + TF ψ d b a Z Y X r q p + TF ψ d a b Z X Y r p q + TF ψ b a d Y X Z q p r + TF ψ b d a Y Z X q r p
  --> a3 : ‖Y - Z‖ ≤ ‖X - Y‖ → ‖X - Y‖ ≤ ‖X - Z‖ → 0 ≤ TF ψ b d a Y Z X q r p + TF ψ b a d Y X Z q p r + TF ψ d a b Z X Y r p q + TF ψ d b a Z Y X r q p + TF ψ a b d X Y Z p q r + TF ψ a d b X Z Y p r q
  --> a4 : ‖X - Y‖ ≤ ‖Y - Z‖ → ‖Y - Z‖ ≤ ‖X - Z‖ → 0 ≤ TF ψ b a d Y X Z q p r + TF ψ b d a Y Z X q r p + TF ψ a d b X Z Y p r q + TF ψ a b d X Y Z p q r + TF ψ d b a Z Y X r q p + TF ψ d a b Z X Y r p q
  --> a5 : ‖X - Z‖ ≤ ‖Y - Z‖ → ‖Y - Z‖ ≤ ‖X - Y‖ → 0 ≤ TF ψ d a b Z X Y r p q + TF ψ d b a Z Y X r q p + TF ψ a b d X Y Z p q r + TF ψ a d b X Z Y p r q + TF ψ b d a Y Z X q r p + TF ψ b a d Y X Z q p r
  --> a6 : ‖Y - Z‖ ≤ ‖X - Z‖ → ‖X - Z‖ ≤ ‖X - Y‖ → 0 ≤ TF ψ d b a Z Y X r q p + TF ψ d a b Z X Y r p q + TF ψ b a d Y X Z q p r + TF ψ b d a Y Z X q r p + TF ψ a d b X Z Y p r q + TF ψ a b d X Y Z p q r
  --> ⊢ 0 ≤ TF ψ a b d X Y Z p q r + TF ψ a d b X Z Y p r q + TF ψ b d a Y Z X q r p + TF ψ b a d Y X Z q p r + TF ψ d a b Z X Y r p q + TF ψ d b a Z Y X r q p
  rcases le_total ‖X-Y‖ ‖X-Z‖ with i|i <;> rcases le_total ‖X-Z‖ ‖Y-Z‖ with j|j <;> rcases le_total ‖X-Y‖ ‖Y-Z‖ with k|k
  --> i : ‖X - Y‖ ≤ ‖X - Z‖;  j : ‖X - Z‖ ≤ ‖Y - Z‖;  k : ‖X - Y‖ ≤ ‖Y - Z‖
  exacts [a1 i j, a1 i j, by linarith [a4 k j], by linarith [a3 k i], by linarith [a2 i k], by linarith [a5 j k], by linarith [a6 j i], by linarith [a6 j i]]
end Lo
end
end

-- Module Deg
section
noncomputable section
namespace Lo
open QM Finset Numerics
set_option maxHeartbeats 1000000
section
variable {D : Den} {d1 d2 d3 n1 n2 n3 k : ℕ} {r s w c : ℝ → ℝ}
lemma dp1 (h : Dg D d1 n1 r) {o n} (l : ℕ) (e : n ≤ l+1) : Dg D (l*d1) (l*n1) fun x => p1 o n (r x) := by
  simp only [p1_eq]; /-> ⊢ Dg D (l * d1) (l * n1) fun x => ∑ i ∈ range n, co (o + i) * r x ^ i -/ exact .sum fun i _ => .cmul _ (h.pow l (by omega))
lemma dQA (hr : Dg D d1 n1 r) (hs : Dg D d2 n2 s) (hc : Dg D (d1+d2) (n1+n2+k) c) {a b d t} : Dg D ((4*d1+4*d2)+(7*d1+7*d2)) ((4*n1+4*n2+4*k)+(7*n1+7*n2)) fun x => QA a b d t (r x) (s x) (c x) := by
  have q {l f g} : Dg D (7*d1+7*d2) (7*n1+7*n2) fun x => qk a b d l f g (r x) (s x) := .sum fun i _ => (hr.pow 7 (by omega)).mul (dp1 hs 7 le_rfl)
  have m {i j l} (h : i+l ≤ 4 ∧ j+l ≤ 4) : Dg D (4*d1+4*d2) (4*n1+4*n2+4*k) fun x => mo i j l (r x) (s x) (c x) := (((hr.pow i le_rfl).mul (hs.pow j le_rfl)).mul (hc.pow l le_rfl)).mono (by
    --> i j l : ℕ;  h : i + l ≤ 4 ∧ j + l ≤ 4
    --> ⊢ i * d1 + j * d2 + l * (d1 + d2) ≤ 4 * d1 + 4 * d2 ∧ i * n1 + j * n2 + l * (n1 + n2 + k) ≤ 4 * n1 + 4 * n2 + 4 * k
    have : l ≤ 4 := by omega
    obtain ⟨h1,h2⟩ := h
    --> h1 : i + l ≤ 4;  h2 : j + l ≤ 4
    constructor <;> nlinarith [Nat.mul_le_mul_right d1 h1, Nat.mul_le_mul_right n1 h1, Nat.mul_le_mul_right d2 h2, Nat.mul_le_mul_right n2 h2, Nat.mul_le_mul_right k this])
  unfold QA
  exact .ite (.add (.add (.add (.add (Dg.mul (.cmul _ (m (by decide))) q) (Dg.mul (.cmul _ (m (by decide))) q)) (Dg.mul (.add (.cmul _ (m (by decide))) (.cmul _ (m (by decide)))) q)) (Dg.mul (.add (.cmul _ (m (by decide))) (.cmul _ (m (by decide)))) q)) (Dg.mul (.add (.add (.cmul _ (m (by decide))) (.cmul _ (m (by decide)))) (.cmul _ (m (by decide)))) q)) <| .ite (.add (.add (.add (.add (Dg.mul (.cmul _ (m (by decide))) q) (Dg.mul (.cmul _ (m (by decide))) q)) (Dg.mul (.cmul _ (m (by decide))) q)) (Dg.mul (.cmul _ (m (by decide))) q)) (Dg.mul (.cmul _ (m (by decide))) q)) <| .ite (Dg.mul (.cmul _ (m (by decide))) q) <| .ite (Dg.mul (.cmul _ (m (by decide))) q) <| .ite (.add (.add (.add (.add (Dg.mul (.cmul _ (m (by decide))) q) (Dg.mul (.cmul _ (m (by decide))) q)) (Dg.mul (.cmul _ (m (by decide))) q)) (Dg.mul (.cmul _ (m (by decide))) q)) (Dg.mul (.cmul _ (m (by decide))) q)) <| .ite (.add (.add (Dg.mul (.cmul _ (m (by decide))) q) (Dg.mul (.cmul _ (m (by decide))) q)) (Dg.mul (.cmul _ (m (by decide))) q)) <| .ite (.add (.add (.add (Dg.mul (.cmul _ (m (by decide))) q) (Dg.mul (.cmul _ (m (by decide))) q)) (Dg.mul (.cmul _ (m (by decide))) q)) (Dg.mul (.cmul _ (m (by decide))) q)) <| .ite (.add (.add (Dg.mul (.cmul _ (m (by decide))) q) (Dg.mul (.cmul _ (m (by decide))) q)) (Dg.mul (.cmul _ (m (by decide))) q)) <| .ite (.add (.add (Dg.mul (.cmul _ (m (by decide))) q) (Dg.mul (.cmul _ (m (by decide))) q)) (Dg.mul (.cmul _ (m (by decide))) q)) <| .ite (.add (.add (Dg.mul (.cmul _ (m (by decide))) q) (Dg.mul (.cmul _ (m (by decide))) q)) (Dg.mul (.cmul _ (m (by decide))) q)) <| .ite (.add (.add (Dg.mul (.cmul _ (m (by decide))) q) (Dg.mul (.cmul _ (m (by decide))) q)) (Dg.mul (.cmul _ (m (by decide))) q)) <| .ite (.add (Dg.mul (.cmul _ (m (by decide))) q) (Dg.mul (.cmul _ (m (by decide))) q)) <| .ite (Dg.mul (.cmul _ (m (by decide))) q) <| .ite (Dg.mul (.cmul _ (m (by decide))) q) <| .ite (Dg.mul (.cmul _ (m (by decide))) q) <| .ite (Dg.mul (.cmul _ (m (by decide))) q) <| .ite (.add (Dg.mul (.cmul _ (m (by decide))) q) (Dg.mul (.cmul _ (m (by decide))) q)) <| .ite (Dg.mul (.cmul _ (m (by decide))) q) <| .ite (Dg.mul (.cmul _ (m (by decide))) q) <| .ite (.add (Dg.mul (.cmul _ (m (by decide))) q) (Dg.mul (.cmul _ (m (by decide))) q)) <| .ite (.add (Dg.mul (.cmul _ (m (by decide))) q) (Dg.mul (.cmul _ (m (by decide))) q)) <| .ite (.add (Dg.mul (.cmul _ (m (by decide))) q) (Dg.mul (.cmul _ (m (by decide))) q)) <| .ite (.add (.add (Dg.mul (.cmul _ (m (by decide))) q) (Dg.mul (.cmul _ (m (by decide))) q)) (Dg.mul (.cmul _ (m (by decide))) q)) <| .ite (.add (.add (Dg.mul (.cmul _ (m (by decide))) q) (Dg.mul (.cmul _ (m (by decide))) q)) (Dg.mul (.cmul _ (m (by decide))) q)) <| .ite (.add (.add (Dg.mul (.cmul _ (m (by decide))) q) (Dg.mul (.cmul _ (m (by decide))) q)) (Dg.mul (.cmul _ (m (by decide))) q)) <| (.add (.add (Dg.mul (.cmul _ (m (by decide))) q) (Dg.mul (.cmul _ (m (by decide))) q)) (Dg.mul (.cmul _ (m (by decide))) q))
lemma ddv (hr : Dg D d1 n1 r) {i} (l) (h : i ≤ l) : Dg D (l*d1+2*d1) (l*n1+2*n1) fun x => dv i (r x) :=
  (hr.pow l h).mul (.add (((hr.csub _).mul (hr.csub _)).mono (by omega)) (.cmul _ ((hr.csub _).pow 2 le_rfl)))
lemma dZA (hr : Dg D d1 n1 r) {a b d t} : Dg D (12*d1) (12*n1) fun x => ZA a b d t (r x) := .ite (dp1 hr 12 le_rfl) (.const _)
lemma dTA (hr : Dg D d1 n1 r) (hs : Dg D d2 n2 s) (hw : Dg D d3 n3 w) (hc : Dg D (d1+d2) (n1+n2+k) c) {a b d t} : Dg D (12*d1+12*d2+10*d3) (12*n1+12*n2+10*n3+4*k) fun x => TA a b d t (r x) (s x) (w x) (c x) := by
  have e {j} (h : j<11) : eb j ≤ 11 := by unfold eb; /-> ⊢ (if j = 0 then 0 else j + 1) ≤ 11 -/ split_ifs <;> omega
  refine .sub (.add ((dZA hr).mono (by omega)) (.ite (.cmul _ (.sum fun i hi => .sum fun j hj => ?_)) (.ite (.sum fun i hi => .sum fun j hj => ?_) (.const _)))) ((dQA hr hs hc).mono (by omega))
  --> i : ℕ;  hi : i < 11;  j : ℕ;  hj : j < 11 - i
  --> ⊢ Dg D (12 * d1 + 12 * d2 + 10 * d3) … fun x => (dv i (r x) * s x ^ eb j + ↑(eb j) * r x ^ i * s x ^ (j - 1) * (1 - s x) ^ 2 * c x) * gp a b d i j (w x)
  · simp only [add_mul]
    --> ⊢ Dg D (12 * d1 + 12 * d2 + 10 * d3) … fun x => dv i (r x) * s x ^ eb j * gp a b d i j (w x) + … * gp a b d i j (w x)
    refine .add ((((ddv hr 10 (by omega)).mul (hs.pow 11 (e (by omega)))).mul (dp1 hw 10 (by omega))).mono (by omega)) ?_
    --> ⊢ Dg D (12 * d1 + 12 * d2 + 10 * d3) … fun x => …
    exact ((((((hr.pow 10 (by omega)).cmul _).mul (hs.pow 9 (by omega))).mul ((hs.csub _).pow 2 le_rfl)).mul hc).mul (dp1 hw 10 (by omega))).mono (by omega)
  --> i : ℕ;  hi : i < 11;  j : ℕ;  hj : j < 11 - i
  --> ⊢ Dg D (12 * d1 + 12 * d2 + 10 * d3) … fun x => 2 * r x ^ i * s x ^ eb j * gp a b d i j (w x)
  · exact ((((hr.pow 10 (by omega)).cmul _).mul (hs.pow 11 (e (by omega)))).mul (dp1 hw 10 (by omega))).mono (by omega)
end
lemma dEN (D : Den) {x y z : ℝ → ℝ} {a b c : ℕ} (hx : Dg D 0 a x) (hy : Dg D 0 b y) (hz : Dg D 0 c z) (h : a+b+c=1) (hD : ∀ t, DD (x t) (y t) (z t) = D.D t) (T e) :
    Dg D 14 (28*a+16*b+18*c) fun t => EN T e (x t) (y t) (z t) := by
  have ta' : Dg D 0 (a+b) fun t => ta (x t) (y t) := hx.mul (hy.csub _)
  have rb' : Dg D 0 (a+b) fun t => rb (x t) (y t) := ((hx.csub _).mul (hy.csub _)).csub _
  have X : Dg D 0 (a+b+2*c) fun t => XX (x t) (y t) (z t) := .sub ((ta'.cmul _).mul ((hz.pow 2 le_rfl).csub _)) ((rb'.mul hz).mono (by omega))
  have H : Dg D 0 (2*a+2*b+5*c) fun t => hh (x t) (y t) (z t) := .sum fun i _ => .sum fun j _ => ((hx.pow 2 (by omega)).mul (hy.pow 2 (by omega))).mul (dp1 hz 5 le_rfl)
  have R0 : Dg D 1 0 fun t => RR 0 (x t) (y t) (z t) := .csub 1 (.div (((hx.csub 1).mul (hy.csub 1)).mono (by omega)) hD)
  have R1 : Dg D 0 (a+b) fun t => RR 1 (x t) (y t) (z t) := rb'
  have R2 : Dg D 0 a fun t => RR 2 (x t) (y t) (z t) := hx
  have C0 : Dg D 0 (a+(a+b+2*c)) fun t => CC 0 (x t) (y t) (z t) := hx.mul X
  have C1 : Dg D 1 (a+c) fun t => CC 1 (x t) (y t) (z t) := .div ((hx.mul ((ta'.mono (by omega)).sub X)).mono (by omega)) hD
  have C2 : Dg D 1 1 fun t => CC 2 (x t) (y t) (z t) := .div (.sub ((rb'.pow 2 le_rfl).mono (by omega)) ((ta'.mul X).mono (by omega))) hD
  have A {p u} (hp : p<6) : Dg D 12 (24*a+12*b+8*c) fun t => AA T p u (x t) (y t) (z t) := by
    unfold AA
    --> ⊢ Dg D 12 (24 * a + 12 * b + 8 * c) fun t => TA (ty T (pm p 0)) (ty T (pm p 1)) (ty T (pm p 2)) u (RR (pm p 2) (x t) (y t) (z t)) (RR (pm p 1) (x t) (y t) (z t)) (RR (pm p 0) (x t) (y t) (z t)) (CC (pm p 0) (x t) (y t) (z t))
    interval_cases p
    --> hp : 0 < 6
    --> ⊢ Dg D 12 (24 * a + 12 * b + 8 * c) fun t => TA (ty T (pm 0 0)) (ty T (pm 0 1)) (ty T (pm 0 2)) u (RR (pm 0 2) (x t) (y t) (z t)) (RR (pm 0 1) (x t) (y t) (z t)) (RR (pm 0 0) (x t) (y t) (z t)) (CC (pm 0 0) (x t) (y t) (z t))
    · exact (dTA (k := 2*c) R2 R1 R0 (C0.mono (by omega))).mono (by omega)
    --> hp : 1 < 6
    --> ⊢ Dg D 12 (24 * a + 12 * b + 8 * c) fun t => TA (ty T (pm 1 0)) (ty T (pm 1 1)) (ty T (pm 1 2)) u (RR (pm 1 2) (x t) (y t) (z t)) (RR (pm 1 1) (x t) (y t) (z t)) (RR (pm 1 0) (x t) (y t) (z t)) (CC (pm 1 0) (x t) (y t) (z t))
    · exact (dTA (k := 2*c) R1 R2 R0 (C0.mono (by omega))).mono (by omega)
    --> hp : 2 < 6
    --> ⊢ Dg D 12 (24 * a + 12 * b + 8 * c) fun t => TA (ty T (pm 2 0)) (ty T (pm 2 1)) (ty T (pm 2 2)) u (RR (pm 2 2) (x t) (y t) (z t)) (RR (pm 2 1) (x t) (y t) (z t)) (RR (pm 2 0) (x t) (y t) (z t)) (CC (pm 2 0) (x t) (y t) (z t))
    · exact (dTA (k := 2*c) R0 R2 R1 (C1.mono (by omega))).mono (by omega)
    --> hp : 3 < 6
    --> ⊢ Dg D 12 (24 * a + 12 * b + 8 * c) fun t => TA (ty T (pm 3 0)) (ty T (pm 3 1)) (ty T (pm 3 2)) u (RR (pm 3 2) (x t) (y t) (z t)) (RR (pm 3 1) (x t) (y t) (z t)) (RR (pm 3 0) (x t) (y t) (z t)) (CC (pm 3 0) (x t) (y t) (z t))
    · exact (dTA (k := 2*c) R2 R0 R1 (C1.mono (by omega))).mono (by omega)
    --> hp : 4 < 6
    --> ⊢ Dg D 12 (24 * a + 12 * b + 8 * c) fun t => TA (ty T (pm 4 0)) (ty T (pm 4 1)) (ty T (pm 4 2)) u (RR (pm 4 2) (x t) (y t) (z t)) (RR (pm 4 1) (x t) (y t) (z t)) (RR (pm 4 0) (x t) (y t) (z t)) (CC (pm 4 0) (x t) (y t) (z t))
    · exact (dTA (k := 2*c) R1 R0 R2 (C2.mono (by omega))).mono (by omega)
    --> hp : 5 < 6
    --> ⊢ Dg D 12 (24 * a + 12 * b + 8 * c) fun t => TA (ty T (pm 5 0)) (ty T (pm 5 1)) (ty T (pm 5 2)) u (RR (pm 5 2) (x t) (y t) (z t)) (RR (pm 5 1) (x t) (y t) (z t)) (RR (pm 5 0) (x t) (y t) (z t)) (CC (pm 5 0) (x t) (y t) (z t))
    · exact (dTA (k := 2*c) R0 R1 R2 (C2.mono (by omega))).mono (by omega)
  have L {p m v} : Dg D 1 (2*a+2*b+5*c) fun t => LL p m v (x t) (y t) (z t) :=
    .ite (.const _) (.ite (.cmul _ (.ite (.div (.ite (.sub (X.mono (by omega)) (ta'.mono (by omega))) (H.mono (by omega))) hD) (.ite (.ite (X.mono (by omega)) (H.mono (by omega))) (.ite (hx.mono (by omega)) (.const _))))) (.const _))
  have B {u v} : Dg D 14 (28*a+16*b+18*c) fun t => MB T u v (x t) (y t) (z t) := .sum fun p hp => .sum fun _ _ => .ite ((A hp).mono (by omega)) (.const _)
  have M {u v} : Dg D 14 (28*a+16*b+18*c) fun t => MA T u v (x t) (y t) (z t) := .add (.sum fun p hp => .sum fun _ _ => ((L.mul (A hp)).mul L).mono (by omega)) (.ite B (.const _))
  exact .ite (M.add (.ite M (.const _))) (.ite (B.add (.ite B (.const _))) (.add (.sub ((H.pow 2 le_rfl).mono (by omega)) ((rb'.pow 2 le_rfl).mono (by omega))) ((X.pow 2 le_rfl).mono (by omega))))
lemma DDpos (x y z) : 0 < DD (cz x) (cz y) (cz z) := by
  have := cz0 x; have := sub_nonneg.2 (cz1 y); have := cz0 z
  --> this✝¹ : 0 ≤ cz x;  this✝ : 0 ≤ 1 - cz y;  this : 0 ≤ cz z
  unfold DD ta; /-> ⊢ 0 < 1 + cz z * (cz x * (1 - cz y)) -/ positivity
def FF (T e : ℕ) (x y z : ℝ) := DD (cz x) (cz y) (cz z)^14*EN T e (cz x) (cz y) (cz z)
lemma tFF {x y z : ℝ → ℝ} {a b c : ℕ} (hx : TP a fun t => cz (x t)) (hy : TP b fun t => cz (y t)) (hz : TP c fun t => cz (z t)) (h : a+b+c=1) (T e) : TP (14+(28*a+16*b+18*c)) fun t => FF T e (x t) (y t) (z t) :=
  (dEN ⟨fun t => DD (cz (x t)) (cz (y t)) (cz (z t)), .add (.const _) ((hz.mul (hx.mul (.sub (.const _) hy))).mono (by omega)), fun _ => (DDpos ..).ne'⟩ (.of hx) (.of hy) (.of hz) h (fun _ => rfl) T e).1
lemma tPE (a b e) : TP 159 (PE a b e) := by
  let D : Den := ⟨fun _ => 1, .const _, by simp⟩
  have r : Dg D 0 1 cz := .of tcz
  have P {a b t} : TP 30 fun x => PC a b t (cz x) := by
    have : Dg D 0 30 fun x => PC a b t (cz x) := .sub (.sub (.ite (.cmul _ (.sum fun i _ => .cmul _ (ddv r 28 (by omega)))) (.ite (.sum fun i _ => .cmul _ (r.pow 30 (by omega))) (.const _))) ((dQA (k := 0) r r (r.pow 2 le_rfl)).mono (by omega))) (.sum fun _ _ => .cmul _ ((dZA r).mono (by omega)))
    simpa using this.1
  have P1 {a b t} : TP 159 fun x => PC a b t (cz x) := P.mono (by omega)
  have P2 {a b t k} (h : k<3) : TP 159 fun x => cz x^k*PC a b t (cz x) := ((tcz.pow k).mul P).mono (by omega)
  have Y : TP 159 fun x => yy a b x := .sum fun k _ => .cmul _ (.cs k (by omega))
  unfold PE PE0 PE1 PE2 PE3 PE4 PE5 PE6 PE7 PE8
  repeat' with_reducible first | exact P1 | exact Y | exact TP.const _ | apply TP.ite | apply TP.add | apply TP.sub | apply P2
  --> ⊢ 0 < 3
  all_goals omega
end Lo
end
end

-- Module Tri
def Tri.Facts : Prop :=
  (∀ «k» : ℕ, «k» < (43 : ℕ) → ((0 : ℝ) < (Numerics.«la1» «k»))) ∧
  (∀ «k» : ℕ, «k» < (31 : ℕ) → ((0 : ℝ) < (Numerics.«la2» «k»))) ∧
  (∀ «k» : ℕ, «k» < (33 : ℕ) → ((0 : ℝ) < (Numerics.«la3» «k»))) ∧
  (∀ «T» : ℕ, «T» < (8 : ℕ) → (∀ «w» : ℕ, «w» < (56 : ℕ) → (∀ «v» : ℕ, «v» … (the rest restates the numerics in Lean)
section
noncomputable section
namespace Lo
open QM Finset Numerics
set_option maxHeartbeats 1000000
lemma hull3 {N1 N2 N3 L1 L2 L3 d o T} (l1 : L1+43 ≤ 2*N1) (l2 : L2+31 ≤ 2*N2) (l3 : L3+33 ≤ 2*N3) (h1 : ∀ k < 43, 0 < lam L1 k) (h2 : ∀ k < 31, 0 < lam L2 k) (h3 : ∀ k < 33, 0 < lam L3 k)
    (h : ∀ w < N3, ∀ v < N2, ∀ u < N1, PS d o fun e => ∑ i ∈ range 43, Tm 43 N1 L1 u i*∑ j ∈ range 31, Tm 31 N2 L2 v j*∑ k ∈ range 33, Tm 33 N3 L3 w k*FF T e (nd i 43) (nd j 31) (nd k 33)) (x y z) : PS d o fun e => EN T e (cz x) (cz y) (cz z) := by
  have c (x : ℝ) : TP 0 fun _ => cz x := .const _
  --> c : ∀ (x : ℝ), TP 0 fun x_1 => cz x
  have : PS d o fun e => FF T e x y z := by
    refine hullP (n := 32) l3 h3 (fun e z => FF T e x y z) (tFF (c x) (c y) tcz rfl T) (fun w hw => ?_) z
    --> w : ℕ;  hw : w < N3
    --> ⊢ PS d o fun e => ∑ i ∈ range (32 + 1), Tm (32 + 1) N3 L3 w i * FF T e x y (nd i (32 + 1))
    refine hullP (n := 30) l2 h2 (fun e y => ∑ k ∈ range 33, Tm 33 N3 L3 w k*FF T e x y (nd k 33)) (fun e => .sum fun _ _ => .cmul _ (tFF (c x) tcz (c _) rfl T e)) (fun v hv => ?_) y
    --> v : ℕ;  hv : v < N2
    --> ⊢ PS d o fun e => ∑ i ∈ range (30 + 1), Tm (30 + 1) N2 L2 v i * ∑ k ∈ range 33, Tm 33 N3 L3 w k * FF T e x (nd i (30 + 1)) (nd k 33)
    exact hullP (n := 42) l1 h1 (fun e x => ∑ j ∈ range 31, Tm 31 N2 L2 v j*∑ k ∈ range 33, Tm 33 N3 L3 w k*FF T e x (nd j 31) (nd k 33)) (fun e => .sum fun _ _ => .cmul _ (.sum fun _ _ => .cmul _ (tFF tcz (c _) (c _) rfl T e))) (h w hw v hv) x
  intro v
  --> v : ℕ → ℝ
  refine nonneg_of_mul_nonneg_right ((this v).trans_eq ?_) (pow_pos (DDpos x y z) 14)
  --> ⊢ ∑ i ∈ range d, ∑ j ∈ range d, v i * (fun i j => if j ≤ i then (fun e => FF T e x y z) (o + i * (i + 1) / 2 + j) else 0) i j * v j = DD (cz x) (cz y) (cz z) ^ 14 * …
  simp only [mul_sum, FF]
  --> ⊢ ∑ i ∈ range d, ∑ j ∈ range d, (v i * if j ≤ i then DD (cz x) (cz y) (cz z) ^ 14 * EN T (o + i * (i + 1) / 2 + j) (cz x) (cz y) (cz z) else 0) * v j = ∑ x_1 ∈ range d, ∑ i ∈ range d, DD (cz x) (cz y) (cz z) ^ 14 * ((v x_1 * if i ≤ x_1 then EN T (o + x_1 * (x_1 + 1) / 2 + i) (cz x) (cz y) (cz z) else 0) * v i)
  refine sum_congr rfl fun _ _ => sum_congr rfl fun _ _ => ?_
  --> x✝² : x✝³ ∈ range d;  x✝ : x✝¹ ∈ range d
  --> ⊢ (v x✝³ * if x✝¹ ≤ x✝³ then DD (cz x) (cz y) (cz z) ^ 14 * EN T (o + x✝³ * (x✝³ + 1) / 2 + x✝¹) (cz x) (cz y) (cz z) else 0) * v x✝¹ = DD (cz x) (cz y) (cz z) ^ 14 * ((v x✝³ * if x✝¹ ≤ x✝³ then EN T (o + x✝³ * (x✝³ + 1) / 2 + x✝¹) (cz x) (cz y) (cz z) else 0) * v x✝¹)
  split_ifs <;> ring
lemma F0e (i j k T e) : F0 i j k T e = FF T e (nd i 43) (nd j 31) (nd k 33) := by
  simp only [F0, FF, ENt, EN, MAt, MA, MBt, MB, AAt, AAu, LLt, LLu, z1, z2, z3]
lemma cube (h : Tri.Facts) : Cube := by
  obtain ⟨h1,h2,h3,A,B,C,-⟩ := h
  --> h1 : ∀ k < 43, 0 < la1 k;  h2 : ∀ k < 31, 0 < la2 k;  h3 : ∀ k < 33, 0 < la3 k
  --> A : ∀ T < 8, ∀ w < 56, ∀ v < 104, ∀ u < 128, psd 7 fun i j => if j ≤ i then F3 T (0 + i * (i + 1) / 2 + j) u v w else 0
  --> B : ∀ T < 8, ∀ w < 56, ∀ v < 104, ∀ u < 128, psd 3 fun i j => if j ≤ i then F3 T (28 + i * (i + 1) / 2 + j) u v w else 0
  --> C : ∀ T < 8, ∀ w < 56, ∀ v < 104, ∀ u < 128, psd 1 fun i j => if j ≤ i then F3 T (34 + i * (i + 1) / 2 + j) u v w else 0
  intro T hT x y z hx hy hz
  --> T : ℕ;  hT : T < 8;  x y z : ℝ;  hx : 0 ≤ x ∧ x ≤ 1;  hy : 0 ≤ y ∧ y ≤ 1;  hz : 0 ≤ z ∧ z ≤ 1
  --> ⊢ (PS 7 0 fun e => EN T e x y z) ∧ (PS 3 28 fun e => EN T e x y z) ∧ PS 1 34 fun e => EN T e x y z
  obtain ⟨x,-,rfl⟩ := cz_surj hx.1 hx.2
  --> hx : 0 ≤ cz x ∧ cz x ≤ 1
  --> ⊢ (PS 7 0 fun e => EN T e (cz x) y z) ∧ (PS 3 28 fun e => EN T e (cz x) y z) ∧ PS 1 34 fun e => EN T e (cz x) y z
  obtain ⟨y,-,rfl⟩ := cz_surj hy.1 hy.2
  --> hy : 0 ≤ cz y ∧ cz y ≤ 1
  --> ⊢ (PS 7 0 fun e => EN T e (cz x) (cz y) z) ∧ (PS 3 28 fun e => EN T e (cz x) (cz y) z) ∧ PS 1 34 fun e => EN T e (cz x) (cz y) z
  obtain ⟨z,-,rfl⟩ := cz_surj hz.1 hz.2
  --> hz : 0 ≤ cz z ∧ cz z ≤ 1
  --> ⊢ (PS 7 0 fun e => EN T e (cz x) (cz y) (cz z)) ∧ (PS 3 28 fun e => EN T e (cz x) (cz y) (cz z)) ∧ PS 1 34 fun e => EN T e (cz x) (cz y) (cz z)
  simp only [F3, F2, F1, F0e, Tm1, Tm2, Tm3, cs1, cs2, cs3, dc1, dc2, dc3, la1, la2, la3] at A B C h1 h2 h3
  --> h1 : ∀ k < 43, 0 < lam 213 k;  h2 : ∀ k < 31, 0 < lam 177 k;  h3 : ∀ k < 33, 0 < lam 79 k
  --> A : ∀ T < 8, ∀ w < 56, ∀ v < 104, ∀ u < 128, psd 7 fun i j => if j ≤ i then ∑ i_1 ∈ range 43, (∑ k ∈ range 43, Real.cos (↑k * nd u 128) / lam 213 k * dct 43 k i_1) * ∑ j_1 ∈ range 31, (∑ k ∈ range 31, Real.cos (↑k * nd v 104) / lam 177 k * dct 31 k j_1) * ∑ k ∈ range 33, (∑ k_1 ∈ range 33, Real.cos (↑k_1 * nd w 56) / lam 79 k_1 * dct 33 k_1 k) * FF T (0 + i * (i + 1) / 2 + j) (nd i_1 43) (nd j_1 31) (nd k 33) else 0
  --> B : ∀ T < 8, ∀ w < 56, ∀ v < 104, ∀ u < 128, psd 3 fun i j => if j ≤ i then ∑ i_1 ∈ range 43, (∑ k ∈ range 43, Real.cos (↑k * nd u 128) / lam 213 k * dct 43 k i_1) * ∑ j_1 ∈ range 31, (∑ k ∈ range 31, Real.cos (↑k * nd v 104) / lam 177 k * dct 31 k j_1) * ∑ k ∈ range 33, (∑ k_1 ∈ range 33, Real.cos (↑k_1 * nd w 56) / lam 79 k_1 * dct 33 k_1 k) * FF T (28 + i * (i + 1) / 2 + j) (nd i_1 43) (nd j_1 31) (nd k 33) else 0
  --> C : ∀ T < 8, ∀ w < 56, ∀ v < 104, ∀ u < 128, psd 1 fun i j => if j ≤ i then ∑ i_1 ∈ range 43, (∑ k ∈ range 43, Real.cos (↑k * nd u 128) / lam 213 k * dct 43 k i_1) * ∑ j_1 ∈ range 31, (∑ k ∈ range 31, Real.cos (↑k * nd v 104) / lam 177 k * dct 31 k j_1) * ∑ k ∈ range 33, (∑ k_1 ∈ range 33, Real.cos (↑k_1 * nd w 56) / lam 79 k_1 * dct 33 k_1 k) * FF T (34 + i * (i + 1) / 2 + j) (nd i_1 43) (nd j_1 31) (nd k 33) else 0
  exact ⟨hull3 (by omega) (by omega) (by omega) h1 h2 h3 (A T hT) x y z, hull3 (by omega) (by omega) (by omega) h1 h2 h3 (B T hT) x y z, hull3 (by omega) (by omega) (by omega) h1 h2 h3 (C T hT) x y z⟩
end Lo
end
end

-- Module Pair
def Pair.Facts : Prop :=
  (∀ «k» : ℕ, «k» < (160 : ℕ) → ((0 : ℝ) < (Numerics.«la4» «k»))) ∧
  (∀ «a» : ℕ, «a» < (2 : ℕ) → (∀ «b» : ℕ, «b» < (2 : ℕ) → (∀ «u» : ℕ, «u» < (1500 : ℕ) → (Numerics.psd (3 : ℕ) fun «i» «j» : ℕ => (if («j» ≤ «i») then (∑ «k» ∈ Finset.range (160 : ℕ), ((Numerics.«Tm4» «u» … (the rest restates the numerics in Lean)
section
noncomputable section
namespace Lo
open QM Finset Numerics
set_option maxHeartbeats 1000000
open Real
lemma cosT (x y : ℝ) : |cos y-cos x+sin x*(y-x)| ≤ (y-x)^2 := by
  have := (convex_uIcc x y).norm_image_sub_le_of_norm_hasDerivWithin_le (f := fun t => cos t+sin x*t) (C := |y-x|) (fun t _ => ((hasDerivAt_cos t).fun_add ((hasDerivAt_id' t).const_mul (sin x))).hasDerivWithinAt) (fun t ht => by
    --> t : ℝ;  ht : t ∈ Set.uIcc x y  ⊢ ‖-sin t + sin x * 1‖ ≤ |y - x|
    rw [mul_one, neg_add_eq_sub, norm_sub_rev]; exact (abs_sin_sub_sin_le t x).trans (Set.abs_sub_left_of_mem_uIcc ht)) Set.left_mem_uIcc Set.right_mem_uIcc
  --> this : ‖cos y + sin x * y - (cos x + sin x * x)‖ ≤ |y - x| * ‖y - x‖
  simp only [Real.norm_eq_abs, abs_mul_abs_self, ← sq, sq_abs] at this
  --> this : |cos y + sin x * y - (cos x + sin x * x)| ≤ (y - x) ^ 2
  refine le_of_eq_of_le ?_ this; congr 1; /-> ⊢ cos y - cos x + sin x * (y - x) = cos y + sin x * y - (cos x + sin x * x) -/ ring
lemma yle (a b i f) (h : f ∈ Set.Icc (ph i) (ph (i+1))) : yy a b f ≤ yu a b i := by
  have d0 := sub_nonneg.2 h.1
  --> d0 : 0 ≤ f - ph i
  have d1 : f-ph i ≤ π/NC := by have := h.2; simp only [ph] at this ⊢; push_cast at this; rw [mul_add, add_div, mul_one] at this; /-> this : f ≤ π * ↑i / ↑NC + π / ↑NC  ⊢ f - π * ↑i / ↑NC ≤ π / ↑NC -/ linarith
  trans yy a b (ph i)+(-∑ k ∈ range 160, yc a b k*k*sin (k*ph i))*(f-ph i)+(∑ k ∈ range 160, |yc a b k| *(k:ℝ)^2)*(f-ph i)^2
  --> ⊢ yy a b f ≤ yy a b (ph i) + (-∑ k ∈ range 160, yc a b k * ↑k * sin (↑k * ph i)) * (f - ph i) + (∑ k ∈ range 160, |yc a b k| * ↑k ^ 2) * (f - ph i) ^ 2
  · simp only [yy, ← sum_neg_distrib, sum_mul, ← sum_add_distrib]
    --> ⊢ ∑ k ∈ range 160, yc a b k * cos (↑k * f) ≤ ∑ x ∈ range 160, (yc a b x * cos (↑x * ph i) + -(yc a b x * ↑x * sin (↑x * ph i)) * (f - ph i) + |yc a b x| * ↑x ^ 2 * (f - ph i) ^ 2)
    refine sum_le_sum fun k _ => ?_
    --> k : ℕ;  x✝ : k ∈ range 160
    --> ⊢ yc a b k * cos (↑k * f) ≤ yc a b k * cos (↑k * ph i) + -(yc a b k * ↑k * sin (↑k * ph i)) * (f - ph i) + |yc a b k| * ↑k ^ 2 * (f - ph i) ^ 2
    have := (le_abs_self _).trans ((abs_mul (yc a b k) _).trans_le (mul_le_mul_of_nonneg_left (cosT (k*ph i) (k*f)) (abs_nonneg _)))
    --> this : yc a b k * (cos (↑k * f) - cos (↑k * ph i) + sin (↑k * ph i) * (↑k * f - ↑k * ph i)) ≤ |yc a b k| * (↑k * f - ↑k * ph i) ^ 2
    linarith
  --> ⊢ yy a b (ph i) + (-∑ k ∈ range 160, yc a b k * ↑k * sin (↑k * ph i)) * (f - ph i) + (∑ k ∈ range 160, |yc a b k| * ↑k ^ 2) * (f - ph i) ^ 2 ≤ yu a b i
  · unfold yu; push_cast
    --> ⊢ … ≤ yy a b (ph i) + |∑ k ∈ range 160, yc a b k * ↑k * sin (↑k * ph i)| * (π / ↑NC) + (∑ x ∈ range 160, |yc a b x| * ↑x ^ 2) * (π / ↑NC) ^ 2
    exact add_le_add (add_le_add le_rfl (mul_le_mul (neg_le_abs _) d1 d0 (abs_nonneg _))) (mul_le_mul_of_nonneg_left (pow_le_pow_left₀ d0 d1 2) (by positivity))
lemma scal (h : Pair.Facts) {a b} (ha : a<2) (hb : b<2) (hc : 0 ≤ cq a b) {r : ℝ} (hr : 0<r) : ∃ f, cz f = r/(1+r) ∧ yy a b f ≤ cq a b/r-KK a b r-KK b a r := by
  have r1 : r/(1+r)<1 := (div_lt_one (by positivity)).2 (by linarith)
  obtain ⟨f,hf,e⟩ := cz_surj (by positivity) r1.le
  --> f : ℝ;  hf : f ∈ Set.Icc 0 π;  e : cz f = r / (1 + r)
  have N0 : (0:ℝ)<NC := by norm_num [NC]
  obtain ⟨i,hi,hm⟩ := exists_mesh_cell (m := NC) (x := f) ph (by norm_num [NC]) (by simpa [ph, N0.ne'] using hf)
  --> i : ℕ;  hi : i < NC;  hm : f ∈ Set.Icc (ph i) (ph (i + 1))
  refine ⟨f, e, (yle a b i f hm).trans ?_⟩
  --> ⊢ yu a b i ≤ cq a b / r - KK a b r - KK b a r
  have p0 i : 0 ≤ ph i := by unfold ph; /-> ⊢ 0 ≤ π * ↑i / ↑NC -/ positivity
  have p1 {i} (h : i<NC) : ph i<π := by unfold ph; rw [div_lt_iff₀ N0]; /-> ⊢ π * ↑i < π * ↑NC -/ gcongr
  have c1 {i} (h : i<NC) : 0<1-cz (ph i) := by have := cos_lt_cos_of_nonneg_of_le_pi (p0 i) le_rfl (p1 h); rw [cos_pi] at this; unfold cz; /-> this : -1 < cos (ph i)  ⊢ 0 < 1 - (1 - cos (ph i)) / 2 -/ linarith
  let g (k : ℕ) : ℝ := if k=0 then (if i<40 then 0 else ms i) else ms (i+1)
  have G0 : g 0 = if i<40 then 0 else ms i := rfl
  have G1 : g 1 = ms (i+1) := rfl
  have M : Minorant (g 0) 2 _ _ := (minorant_poles 0 (cq a b) (.inr ⟨rfl,hc⟩)).add (.sum (J := 100) fun j hj => minorant_gaussian (a := ka j) (-(kw a b j+kw b a j)) (by unfold ka ws; /-> j : ℕ;  hj : j < 100  ⊢ 0 ≤ 1 / (4e-2 * ↑(3 ^ (j / 10)) + 4e-2 * ↑(3 ^ (j % 10))) -/ positivity))
  --> M : Minorant (g 0) 2 (fun x => 0 / x ^ 2 + cq a b / x + ∑ j ∈ range 100, -(kw a b j + kw b a j) * rexp (-ka j * x ^ 2)) fun r R k => qm_below_poles 0 (cq a b) 2 r R k + ∑ j ∈ range 100, qm_below_gaussian (-(kw a b j + kw b a j)) (ka j) 2 r R k
  refine (Minorant.le (g := g) (m := 1) (B := yu a b i) M (fun k hk => ?_) one_pos ?_ hr ?_ ?_).trans_eq ?_
  --> k : ℕ;  hk : k < 1
  --> ⊢ yu a b i ≤ qm_below_poles 0 (cq a b) 2 (g k) (g (k + 1)) 0 + ∑ j ∈ range 100, qm_below_gaussian (-(kw a b j + kw b a j)) (ka j) 2 (g k) (g (k + 1)) 0 + ∑ k_1 ∈ range 2, min 0 (qm_below_poles 0 (cq a b) 2 (g k) (g (k + 1)) (k_1 + 1) + ∑ j ∈ range 100, qm_below_gaussian (-(kw a b j + kw b a j)) (ka j) 2 (g k) (g (k + 1)) (k_1 + 1))
  · obtain rfl : k=0 := by omega
    --> ⊢ yu a b i ≤ qm_below_poles 0 (cq a b) 2 (g 0) (g (0 + 1)) 0 + ∑ j ∈ range 100, qm_below_gaussian (-(kw a b j + kw b a j)) (ka j) 2 (g 0) (g (0 + 1)) 0 + ∑ k ∈ range 2, min 0 (qm_below_poles 0 (cq a b) 2 (g 0) (g (0 + 1)) (k + 1) + ∑ j ∈ range 100, qm_below_gaussian (-(kw a b j + kw b a j)) (ka j) 2 (g 0) (g (0 + 1)) (k + 1))
    simpa only [PP, zero_add, G0, G1] using h.2.2.2.1 a ha b hb i hi
  --> ⊢ 0 ≤ g 0
  · rw [G0]; split_ifs; /-> h✝ : i < 40  ⊢ 0 ≤ 0 -/ rfl
    --> h✝ : ¬i < 40  ⊢ 0 ≤ ms i
    simp only [ms, hi, if_true]; /-> ⊢ 0 ≤ cz (ph i) / (1 - cz (ph i)) -/ exact div_nonneg (cz0 _) (c1 hi).le
  --> ⊢ g 0 ≤ r
  · rw [G0]; split_ifs; /-> h✝ : i < 40  ⊢ 0 ≤ r -/ exact hr.le
    --> h✝ : ¬i < 40  ⊢ ms i ≤ r
    simp only [ms, hi, if_true]
    --> ⊢ cz (ph i) / (1 - cz (ph i)) ≤ r
    have : cz (ph i) ≤ cz f := by unfold cz; /-> ⊢ (1 - cos (ph i)) / 2 ≤ (1 - cos f) / 2 -/ linarith [cos_le_cos_of_nonneg_of_le_pi (p0 i) hf.2 hm.1]
    rw [e, le_div_iff₀ (by positivity)] at this; rw [div_le_iff₀ (c1 hi)]; /-> this : cz (ph i) * (1 + r) ≤ r  ⊢ cz (ph i) ≤ r * (1 - cz (ph i)) -/ linarith
  --> ⊢ g 1 = 0 ∨ r ≤ g 1
  · simp only [G1, ms]; split_ifs with k
    --> k : i + 1 < NC
    --> ⊢ cz (ph (i + 1)) / (1 - cz (ph (i + 1))) = 0 ∨ r ≤ cz (ph (i + 1)) / (1 - cz (ph (i + 1)))
    · have : cz f ≤ cz (ph (i+1)) := by unfold cz; /-> ⊢ (1 - cos f) / 2 ≤ (1 - cos (ph (i + 1))) / 2 -/ linarith [cos_le_cos_of_nonneg_of_le_pi hf.1 (p1 k).le hm.2]
      right; rw [e, div_le_iff₀ (by positivity)] at this; rw [le_div_iff₀ (c1 k)]; /-> this : r ≤ cz (ph (i + 1)) * (1 + r)  ⊢ r * (1 - cz (ph (i + 1))) ≤ cz (ph (i + 1)) -/ linarith
    --> k : ¬i + 1 < NC  ⊢ 0 = 0 ∨ r ≤ 0
    · simp
  --> ⊢ 0 / r ^ 2 + cq a b / r + ∑ j ∈ range 100, -(kw a b j + kw b a j) * rexp (-ka j * r ^ 2) = cq a b / r - KK a b r - KK b a r
  · simp only [KK, neg_mul, add_mul, sum_neg_distrib, sum_add_distrib]; /-> ⊢ 0 / r ^ 2 + cq a b / r + -(∑ x ∈ range 100, kw a b x * rexp (-(ka x * r ^ 2)) + ∑ x ∈ range 100, kw b a x * rexp (-(ka x * r ^ 2))) = cq a b / r - ∑ x ∈ range 100, kw a b x * rexp (-(ka x * r ^ 2)) - ∑ x ∈ range 100, kw b a x * rexp (-(ka x * r ^ 2)) -/ ring
lemma pairp (h : Pair.Facts) {a b} (ha : a<2) (hb : b<2) (hc : 0 ≤ cq a b) (ψ) (x y p q : Space) (n : x ≠ y) : 0 ≤ PF ψ a b (x-y) p q+PF ψ b a (y-x) q p := by
  have r0 := norm_pos_iff.2 (sub_ne_zero.2 n)
  --> r0 : 0 < ‖x - y‖
  obtain ⟨f,hf,S⟩ := scal h ha hb hc r0
  --> f : ℝ;  hf : cz f = ‖x - y‖ / (1 + ‖x - y‖)
  --> S : yy a b f ≤ cq a b / ‖x - y‖ - KK a b ‖x - y‖ - KK b a ‖x - y‖
  replace hf : cz f = ro (x-y) := by rw [hf, ro_eq, al]; /-> ⊢ ‖x - y‖ / (1 + ‖x - y‖) = (1 + ‖x - y‖)⁻¹ * ‖x - y‖ -/ ring
  obtain ⟨l,A,B,-⟩ := h
  --> l : ∀ k < 160, 0 < la4 k
  --> A : ∀ a < 2, ∀ b < 2, ∀ u < 1500, psd 3 fun i j => if j ≤ i then ∑ k ∈ range 160, Tm4 u k * P0 a b (0 + i * (i + 1) / 2 + j) k else 0
  --> B : ∀ a < 2, ∀ b < 2, ∀ u < 1500, psd 2 fun i j => if j ≤ i then ∑ k ∈ range 160, Tm4 u k * P0 a b (6 + i * (i + 1) / 2 + j) k else 0
  simp only [Tm4, cs4, dc4, la4, P0] at l A B
  --> l : ∀ k < 160, 0 < lam 2840 k
  --> A : ∀ a < 2, ∀ b < 2, ∀ u < 1500, psd 3 fun i j => if j ≤ i then ∑ k ∈ range 160, (∑ k_1 ∈ range 160, cos (↑k_1 * nd u 1500) / lam 2840 k_1 * dct 160 k_1 k) * PE a b (0 + i * (i + 1) / 2 + j) (nd k 160) else 0
  --> B : ∀ a < 2, ∀ b < 2, ∀ u < 1500, psd 2 fun i j => if j ≤ i then ∑ k ∈ range 160, (∑ k_1 ∈ range 160, cos (↑k_1 * nd u 1500) / lam 2840 k_1 * dct 160 k_1 k) * PE a b (6 + i * (i + 1) / 2 + j) (nd k 160) else 0
  have A := hullP (n := 159) (N := 1500) (d := 3) (o := 0) (by omega) l (PE a b) (tPE a b) (A a ha b hb) f
  --> A : PS 3 0 fun e => PE a b e f
  have B := hullP (n := 159) (N := 1500) (d := 2) (o := 6) (by omega) l (PE a b) (tPE a b) (B a ha b hb) f
  --> B : PS 2 6 fun e => PE a b e f
  simp only [PF, uv_rev y x, ro_rev y x, norm_sub_rev y x]
  rw [← neg_sub x y]
  generalize x-y = v at *
  --> v : Space;  r0 : 0 < ‖v‖;  S : yy a b f ≤ cq a b / ‖v‖ - KK a b ‖v‖ - KK b a ‖v‖;  hf : cz f = ro v
  --> ⊢ (long)
  obtain ⟨e,he,hu,hv⟩ : ∃ e : Space, inner ℝ e e = 1 ∧ uv v = ro v•e ∧ ∀ p, inner ℝ e p = inner ℝ v p/‖v‖ := ⟨‖v‖⁻¹•v, by rw [real_inner_smul_left, real_inner_smul_right, real_inner_self_eq_norm_sq]; field_simp, by rw [uv, ro_eq]; match_scalars; field_simp, fun p => by rw [real_inner_smul_left]; /-> ⊢ ‖v‖⁻¹ * inner ℝ v p = inner ℝ v p / ‖v‖ -/ ring⟩
  refine (add_nonneg (add_nonneg (A (v3 ψ (inner ℝ e p) (inner ℝ e q))) (gram _ B (v3 p q q) e 0 he (by simp) (by simp))) (mul_nonneg (sub_nonneg.2 S) (sq_nonneg ψ))).trans_eq ?_
  simp only [fm_eq, hu, inner_neg_left, real_inner_smul_left, cq, eq_comm (a := b), sum_range_succ, sum_range_zero, inner_zero_left]
  norm_num only [PE, v3, if_true, if_false]
  simp only [PE0, PE1, PE2, PE3, PE4, PE5, PE6, PE7, PE8, hf, hv, real_inner_comm p q]
  ring
end Lo
end
end

-- Module Sos
section
noncomputable section
namespace Lo
open QM Finset Numerics
set_option maxHeartbeats 1000000
def Gd (s : Finset (Fin 13)) (t : Finset ℕ) (F : Fin 13 → Fin 13 → ℕ → ℕ → ℝ) := ∑ j ∈ s, ∑ k ∈ s, ∑ f ∈ t, ∑ g ∈ t, F j k f g
lemma sos {a l} (h : psd 80 fun i j => co (qo a l i j)) (s t) (ht : ∀ f ∈ t, f<5) (b : Fin 13 → ℕ) (hb : ∀ j, b j<2) (r : Fin 13 → ℝ) (w : ℝ) (hw : 0 ≤ w) (φ : Fin 13 → ℕ → ℝ) :
    0 ≤ Gd s t fun j k f g => qk a (b j) (b k) l f g (r j) (r k)*(w*φ j f*φ k g) := by
  refine (mul_nonneg hw (psd_reindex h (s ×ˢ t ×ˢ range 8) (fun p => qi (b p.1) p.2.1 p.2.2) (fun p hp => by
    --> p : Fin 13 × ℕ × ℕ;  hp : p ∈ s ×ˢ t ×ˢ range 8  ⊢ qi (b p.1) p.2.1 p.2.2 < 80
    simp only [mem_product, mem_range] at hp
    --> hp : p.1 ∈ s ∧ p.2.1 ∈ t ∧ p.2.2 < 8
    have := ht _ hp.2.1; have := hb p.1; unfold qi; omega) fun p => φ p.1 p.2.1*r p.1^p.2.2)).trans_eq ?_
  --> ⊢ w * ∑ a_1 ∈ s ×ˢ t ×ˢ range 8, ∑ b_1 ∈ s ×ˢ t ×ˢ range 8, φ a_1.1 a_1.2.1 * r a_1.1 ^ a_1.2.2 * co (qo a l (qi (b a_1.1) a_1.2.1 a_1.2.2) (qi (b b_1.1) b_1.2.1 b_1.2.2)) * (φ b_1.1 b_1.2.1 * r b_1.1 ^ b_1.2.2) = …
  rw [sum_product, mul_sum]; refine sum_congr rfl fun j _ => ?_
  --> j : Fin 13;  x✝ : j ∈ s
  --> ⊢ w * ∑ y ∈ t ×ˢ range 8, ∑ b_1 ∈ s ×ˢ t ×ˢ range 8, φ (j, y).1 (j, y).2.1 * r (j, y).1 ^ (j, y).2.2 * co (qo a l (qi (b (j, y).1) (j, y).2.1 (j, y).2.2) (qi (b b_1.1) b_1.2.1 b_1.2.2)) * … = ∑ k ∈ s, ∑ f ∈ t, ∑ g ∈ t, (fun j k f g => …) j k f g
  rw [sum_comm, sum_product, mul_sum]; refine sum_congr rfl fun k _ => ?_
  --> k : Fin 13;  x✝ : k ∈ s
  --> ⊢ w * ∑ y ∈ t ×ˢ range 8, ∑ x ∈ t ×ˢ range 8, φ (j, x).1 (j, x).2.1 * r (j, x).1 ^ (j, x).2.2 * co (qo a l (qi (b (j, x).1) (j, x).2.1 (j, x).2.2) (qi (b (k, y).1) (k, y).2.1 (k, y).2.2)) * (φ (k, y).1 (k, y).2.1 * r (k, y).1 ^ (k, y).2.2) = …
  rw [sum_comm, sum_product, mul_sum]; refine sum_congr rfl fun f _ => ?_
  --> f : ℕ;  x✝ : f ∈ t
  --> ⊢ w * ∑ y ∈ range 8, ∑ x ∈ t ×ˢ range 8, φ (j, f, y).1 (j, f, y).2.1 * r (j, f, y).1 ^ (j, f, y).2.2 * co (qo a l (qi (b (j, f, y).1) (j, f, y).2.1 (j, f, y).2.2) (qi (b (k, x).1) (k, x).2.1 (k, x).2.2)) * (φ (k, x).1 (k, x).2.1 * r (k, x).1 ^ (k, x).2.2) = …
  rw [sum_comm, sum_product, mul_sum]; refine sum_congr rfl fun g _ => ?_
  --> g : ℕ;  x✝ : g ∈ t
  --> ⊢ w * ∑ y ∈ range 8, ∑ x ∈ range 8, φ (j, f, x).1 (j, f, x).2.1 * r (j, f, x).1 ^ (j, f, x).2.2 * co (qo a l (qi (b (j, f, x).1) (j, f, x).2.1 (j, f, x).2.2) (qi (b (k, g, y).1) (k, g, y).2.1 (k, g, y).2.2)) * (φ (k, g, y).1 (k, g, y).2.1 * r (k, g, y).1 ^ (k, g, y).2.2) = …
  rw [sum_comm]; simp only [qk, p1_eq, mul_sum, sum_mul]
  --> ⊢ ∑ x ∈ range 8, ∑ i ∈ range 8, w * (φ j f * r j ^ x * co (qo a l (qi (b j) f x) (qi (b k) g i)) * (φ k g * r k ^ i)) = ∑ x ∈ range 8, ∑ i ∈ range 8, r j ^ x * (co (qo a l (qi (b j) f x) (qi (b k) g 0) + i) * r k ^ i) * (w * φ j f * φ k g)
  refine sum_congr rfl fun m _ => sum_congr rfl fun n _ => ?_
  --> m : ℕ;  x✝¹ : m ∈ range 8;  n : ℕ;  x✝ : n ∈ range 8
  --> ⊢ w * (φ j f * r j ^ m * co (qo a l (qi (b j) f m) (qi (b k) g n)) * (φ k g * r k ^ n)) = r j ^ m * (co (qo a l (qi (b j) f m) (qi (b k) g 0) + n) * r k ^ n) * (w * φ j f * φ k g)
  simp only [qo, qi, add_zero, add_assoc]; /-> ⊢ w * (φ j f * r j ^ m * co (((a * 6 + l) * 80 + ((b j * 5 + f) * 8 + m)) * 80 + ((b k * 5 + g) * 8 + n)) * (φ k g * r k ^ n)) = r j ^ m * (co (((a * 6 + l) * 80 + ((b j * 5 + f) * 8 + m)) * 80 + ((b k * 5 + g) * 8 + n)) * r k ^ n) * (w * φ j f * φ k g) -/ ring
def KN (s t) (Q F : Fin 13 → Fin 13 → ℕ → ℕ → ℝ) := 0 ≤ Gd s t fun j k f g => Q j k f g*F j k f g
lemma KN.add {s t Q F G} (a : KN s t Q F) (b : KN s t Q G) : KN s t Q fun j k f g => F j k f g+G j k f g := by
  simp only [KN, Gd, mul_add, sum_add_distrib]; /-> ⊢ 0 ≤ ∑ x ∈ s, ∑ x_1 ∈ s, ∑ x_2 ∈ t, ∑ x_3 ∈ t, Q x x_1 x_2 x_3 * F x x_1 x_2 x_3 + ∑ x ∈ s, ∑ x_1 ∈ s, ∑ x_2 ∈ t, ∑ x_3 ∈ t, Q x x_1 x_2 x_3 * G x x_1 x_2 x_3 -/ exact add_nonneg a b
lemma KN.eq {s t Q F G} (a : KN s t Q F) (b : ∀ j k f g, F j k f g = G j k f g) : KN s t Q G := by
  simpa only [KN, b] using a
lemma kn0 {s t Q} (h : ∀ w : ℝ, 0 ≤ w → ∀ φ : Fin 13 → ℕ → ℝ, KN s t Q fun j k f g => w*φ j f*φ k g) (u : Fin 13 → Space) (S : Fin 13 → ℕ → ℝ) (V : Fin 13 → ℕ → Space) :
    KN s t Q fun j k f g => 1*S j f*S k g :=
  KN.eq (h (1) (by norm_num) fun j f => (1)*S j f) fun j k f g => by (try simp only [ip3]) <;> ring
lemma kn1 {s t Q} (h : ∀ w : ℝ, 0 ≤ w → ∀ φ : Fin 13 → ℕ → ℝ, KN s t Q fun j k f g => w*φ j f*φ k g) (u : Fin 13 → Space) (S : Fin 13 → ℕ → ℝ) (V : Fin 13 → ℕ → Space) :
    KN s t Q fun j k f g => inner ℝ (V j f) (V k g) :=
  KN.eq (KN.add (KN.add (h (1) (by norm_num) fun j f => (V j f 0)) (h (1) (by norm_num) fun j f => (V j f 1))) (h (1) (by norm_num) fun j f => (V j f 2))) fun j k f g => by (try simp only [ip3]) <;> ring
lemma kn2 {s t Q} (h : ∀ w : ℝ, 0 ≤ w → ∀ φ : Fin 13 → ℕ → ℝ, KN s t Q fun j k f g => w*φ j f*φ k g) (u : Fin 13 → Space) (S : Fin 13 → ℕ → ℝ) (V : Fin 13 → ℕ → Space) :
    KN s t Q fun j k f g => (inner ℝ (u j) (u k)*inner ℝ (V j f) (V k g)+inner ℝ (u k) (V j f)*inner ℝ (u j) (V k g))/2-inner ℝ (u j) (V j f)*inner ℝ (u k) (V k g)/3 :=
  KN.eq (KN.add (KN.add (KN.add (KN.add (h (1/2) (by norm_num) fun j f => (V j f 0*u j 1 + V j f 1*u j 0)) (h (1/2) (by norm_num) fun j f => (V j f 0*u j 2 + V j f 2*u j 0))) (h (1/2) (by norm_num) fun j f => (V j f 1*u j 2 + V j f 2*u j 1))) (h (1/2) (by norm_num) fun j f => (V j f 0*u j 0 - V j f 1*u j 1))) (h (1/6) (by norm_num) fun j f => (V j f 0*u j 0 + V j f 1*u j 1 - 2*V j f 2*u j 2))) fun j k f g => by (try simp only [ip3]) <;> ring
lemma kn3 {s t Q} (h : ∀ w : ℝ, 0 ≤ w → ∀ φ : Fin 13 → ℕ → ℝ, KN s t Q fun j k f g => w*φ j f*φ k g) (u : Fin 13 → Space) (S : Fin 13 → ℕ → ℝ) (V : Fin 13 → ℕ → Space) :
    KN s t Q fun j k f g => inner ℝ (u j) (u k)*inner ℝ (V j f) (V k g)-inner ℝ (u k) (V j f)*inner ℝ (u j) (V k g) :=
  KN.eq (KN.add (KN.add (h (1) (by norm_num) fun j f => (-V j f 0*u j 1 + V j f 1*u j 0)) (h (1) (by norm_num) fun j f => (-V j f 0*u j 2 + V j f 2*u j 0))) (h (1) (by norm_num) fun j f => (-V j f 1*u j 2 + V j f 2*u j 1))) fun j k f g => by (try simp only [ip3]) <;> ring
lemma kn4 {s t Q} (h : ∀ w : ℝ, 0 ≤ w → ∀ φ : Fin 13 → ℕ → ℝ, KN s t Q fun j k f g => w*φ j f*φ k g) (u : Fin 13 → Space) (S : Fin 13 → ℕ → ℝ) (V : Fin 13 → ℕ → Space) :
    KN s t Q fun j k f g => (inner ℝ (u j) (u k)^3-3/5*inner ℝ (u j) (u k)*inner ℝ (u j) (u j)*inner ℝ (u k) (u k))*S j f*S k g :=
  KN.eq (KN.add (KN.add (KN.add (KN.add (KN.add (KN.add (h (2/5) (by norm_num) fun j f => (-3*u j 0^2*u j 2/2 - 3*u j 1^2*u j 2/2 + u j 2^3)*S j f) (h (1/15) (by norm_num) fun j f => (-3*u j 0^3/2 - 3*u j 0*u j 1^2/2 + 6*u j 0*u j 2^2)*S j f)) (h (1/15) (by norm_num) fun j f => (-3*u j 0^2*u j 1/2 - 3*u j 1^3/2 + 6*u j 1*u j 2^2)*S j f)) (h (1/150) (by norm_num) fun j f => (15*u j 0^2*u j 2 - 15*u j 1^2*u j 2)*S j f)) (h (1/150) (by norm_num) fun j f => (30*u j 0*u j 1*u j 2)*S j f)) (h (1/900) (by norm_num) fun j f => (15*u j 0^3 - 45*u j 0*u j 1^2)*S j f)) (h (1/900) (by norm_num) fun j f => (45*u j 0^2*u j 1 - 15*u j 1^3)*S j f)) fun j k f g => by (try simp only [ip3]) <;> ring
lemma kn5 {s t Q} (h : ∀ w : ℝ, 0 ≤ w → ∀ φ : Fin 13 → ℕ → ℝ, KN s t Q fun j k f g => w*φ j f*φ k g) (u : Fin 13 → Space) (S : Fin 13 → ℕ → ℝ) (V : Fin 13 → ℕ → Space) :
    KN s t Q fun j k f g => (inner ℝ (u j) (u k)^4-6/7*inner ℝ (u j) (u k)^2*inner ℝ (u j) (u j)*inner ℝ (u k) (u k)+3/35*(inner ℝ (u j) (u j)*inner ℝ (u k) (u k))^2)*S j f*S k g :=
  KN.eq (KN.add (KN.add (KN.add (KN.add (KN.add (KN.add (KN.add (KN.add (h (8/35) (by norm_num) fun j f => (3*u j 0^4/8 + 3*u j 0^2*u j 1^2/4 - 3*u j 0^2*u j 2^2 + 3*u j 1^4/8 - 3*u j 1^2*u j 2^2 + u j 2^4)*S j f) (h (4/175) (by norm_num) fun j f => (-15*u j 0^3*u j 2/2 - 15*u j 0*u j 1^2*u j 2/2 + 10*u j 0*u j 2^3)*S j f)) (h (4/175) (by norm_num) fun j f => (-15*u j 0^2*u j 1*u j 2/2 - 15*u j 1^3*u j 2/2 + 10*u j 1*u j 2^3)*S j f)) (h (2/1575) (by norm_num) fun j f => (-15*u j 0^4/2 + 45*u j 0^2*u j 2^2 + 15*u j 1^4/2 - 45*u j 1^2*u j 2^2)*S j f)) (h (2/1575) (by norm_num) fun j f => (-15*u j 0^3*u j 1 - 15*u j 0*u j 1^3 + 90*u j 0*u j 1*u j 2^2)*S j f)) (h (1/11025) (by norm_num) fun j f => (105*u j 0^3*u j 2 - 315*u j 0*u j 1^2*u j 2)*S j f)) (h (1/11025) (by norm_num) fun j f => (315*u j 0^2*u j 1*u j 2 - 105*u j 1^3*u j 2)*S j f)) (h (1/88200) (by norm_num) fun j f => (105*u j 0^4 - 630*u j 0^2*u j 1^2 + 105*u j 1^4)*S j f)) (h (1/88200) (by norm_num) fun j f => (420*u j 0^3*u j 1 - 420*u j 0*u j 1^3)*S j f)) fun j k f g => by (try simp only [ip3]) <;> ring
lemma qpos {a} (h : ∀ l < 6, psd 80 fun i j => co (qo a l i j)) (s : Finset (Fin 13)) (b : Fin 13 → ℕ) (hb : ∀ j, b j<2) (ψ p) (A P : Fin 13 → Space) :
    0 ≤ ∑ j ∈ s, ∑ k ∈ s, QF ψ a (b j) (b k) (A j) (A k) p (P j) (P k) := by
  let S j (f : ℕ) := v3 ψ (inner ℝ (uv (A j)) p) (inner ℝ (uv (A j)) (P j)) f
  let V j (f : ℕ) := if f<3 then S j f•uv (A j) else if f=3 then p else P j
  have k0 := kn0 (Q := fun j k f g => qk a (b j) (b k) 0 f g (ro (A j)) (ro (A k))) (sos (h 0 (by omega)) s {0, 1, 2} (by decide) b hb fun j => ro (A j)) (fun j => uv (A j)) S V
  --> k0 : KN s {0, 1, 2} (fun j k f g => qk a (b j) (b k) 0 f g (ro (A j)) (ro (A k))) fun j k f g => 1 * S j f * S k g
  have k1 := kn1 (Q := fun j k f g => qk a (b j) (b k) 1 f g (ro (A j)) (ro (A k))) (sos (h 1 (by omega)) s {0, 1, 2, 3, 4} (by decide) b hb fun j => ro (A j)) (fun j => uv (A j)) S V
  --> k1 : KN s {0, 1, 2, 3, 4} (fun j k f g => qk a (b j) (b k) 1 f g (ro (A j)) (ro (A k))) fun j k f g => inner ℝ (V j f) (V k g)
  have k2 := kn2 (Q := fun j k f g => qk a (b j) (b k) 2 f g (ro (A j)) (ro (A k))) (sos (h 2 (by omega)) s {0, 3, 4} (by decide) b hb fun j => ro (A j)) (fun j => uv (A j)) S V
  --> k2 : KN s {0, 3, 4} (fun j k f g => qk a (b j) (b k) 2 f g (ro (A j)) (ro (A k))) fun j k f g => (inner ℝ (uv (A j)) (uv (A k)) * inner ℝ (V j f) (V k g) + inner ℝ (uv (A k)) (V j f) * inner ℝ (uv (A j)) (V k g)) / 2 - inner ℝ (uv (A j)) (V j f) * inner ℝ (uv (A k)) (V k g) / 3
  have k3 := kn3 (Q := fun j k f g => qk a (b j) (b k) 3 f g (ro (A j)) (ro (A k))) (sos (h 3 (by omega)) s {3, 4} (by decide) b hb fun j => ro (A j)) (fun j => uv (A j)) S V
  --> k3 : KN s {3, 4} (fun j k f g => qk a (b j) (b k) 3 f g (ro (A j)) (ro (A k))) fun j k f g => inner ℝ (uv (A j)) (uv (A k)) * inner ℝ (V j f) (V k g) - inner ℝ (uv (A k)) (V j f) * inner ℝ (uv (A j)) (V k g)
  have k4 := kn4 (Q := fun j k f g => qk a (b j) (b k) 4 f g (ro (A j)) (ro (A k))) (sos (h 4 (by omega)) s {0} (by decide) b hb fun j => ro (A j)) (fun j => uv (A j)) S V
  --> k4 : KN s {0} (fun j k f g => qk a (b j) (b k) 4 f g (ro (A j)) (ro (A k))) fun j k f g => (inner ℝ (uv (A j)) (uv (A k)) ^ 3 - 3 / 5 * inner ℝ (uv (A j)) (uv (A k)) * inner ℝ (uv (A j)) (uv (A j)) * inner ℝ (uv (A k)) (uv (A k))) * S j f * S k g
  have k5 := kn5 (Q := fun j k f g => qk a (b j) (b k) 5 f g (ro (A j)) (ro (A k))) (sos (h 5 (by omega)) s {0} (by decide) b hb fun j => ro (A j)) (fun j => uv (A j)) S V
  --> k5 : KN s {0} (fun j k f g => qk a (b j) (b k) 5 f g (ro (A j)) (ro (A k))) fun j k f g => (inner ℝ (uv (A j)) (uv (A k)) ^ 4 - 6 / 7 * inner ℝ (uv (A j)) (uv (A k)) ^ 2 * inner ℝ (uv (A j)) (uv (A j)) * inner ℝ (uv (A k)) (uv (A k)) + 3 / 35 * (inner ℝ (uv (A j)) (uv (A j)) * inner ℝ (uv (A k)) (uv (A k))) ^ 2) * S j f * S k g
  refine (add_nonneg (add_nonneg (add_nonneg (add_nonneg (add_nonneg k0 k1) k2) k3) k4) k5).trans_eq ?_
  clear k0 k1 k2 k3 k4 k5
  simp only [Gd, ← sum_add_distrib (s := s)]
  refine sum_congr rfl fun j _ => sum_congr rfl fun k _ => ?_
  --> j : Fin 13;  x✝¹ : j ∈ s;  k : Fin 13;  x✝ : k ∈ s  ⊢ (long)
  rw [QF, fm_eq]
  simp (disch := decide) only [sum_insert, sum_singleton]
  simp only [QA, V, S, v3, Nat.reduceEqDiff, Nat.reduceLT, ↓reduceIte, OfNat.ofNat_ne_zero, one_ne_zero, real_inner_smul_left, real_inner_smul_right, uv_sq, real_inner_comm (uv (A j)) (uv (A k)), real_inner_comm (uv (A k)) p, real_inner_comm (uv (A k)) (P j)]
  simp only [QA0, QA1, QA2, QA3, QA4, QA5, QA6, QA7, QA8, QA9, QA10, QA11, QA12, QA13, QA14, QA15, QA16, QA17, QA18, QA19, QA20, QA21, QA22, QA23, QA24, QA25, mo]
  ring
lemma kpos (h : psd 20 fun i j => kc i j) (b : Fin 13 → ℕ) (hb : ∀ j, b j<2) (x : Config 13) : 0 ≤ ∑ i, ∑ j, KK (b i) (b j) ‖x i-x j‖ := by
  have P := posKernel_cloud_overlap (fun p : Fin 13 × ℕ => x p.1) (s := fun p => ws p.2) (fun p => by unfold ws; /-> p : Fin 13 × ℕ  ⊢ 0 < 4e-2 * ↑(3 ^ p.2) -/ positivity)
  --> P : PosKernel fun x_1 y => Real.exp (-‖x x_1.1 - x y.1‖ ^ 2 / (ws x_1.2 + ws y.2)) / √(ws x_1.2 + ws y.2) ^ 3
  let I (p : Fin 13 × ℕ) := b p.1*10+p.2%10
  have Q : PosKernel fun p q => kc (I p) (I q)+kc (I q) (I p) := ⟨fun _ _ => add_comm .., fun n c y => psd_reindex (psd_add h (psd_transpose h)) univ (fun i => I (y i)) (fun i _ => by have := hb (y i).1; simp only [I]; omega) c⟩
  have R := Q.mul P
  --> R : PosKernel fun x_1 y => (kc (I x_1) (I y) + kc (I y) (I x_1)) * (Real.exp (-‖x x_1.1 - x y.1‖ ^ 2 / (ws x_1.2 + ws y.2)) / √(ws x_1.2 + ws y.2) ^ 3)
  have := R.sum_nonneg (univ ×ˢ range 10) (fun _ => 1) id
  --> this : 0 ≤ ∑ i ∈ univ ×ˢ range 10, ∑ j ∈ univ ×ˢ range 10, 1 * ((kc (I (id i)) (I (id j)) + kc (I (id j)) (I (id i))) * (Real.exp (-‖x (id i).1 - x (id j).1‖ ^ 2 / (ws (id i).2 + ws (id j).2)) / √(ws (id i).2 + ws (id j).2) ^ 3)) * 1
  simp only [id, one_mul, mul_one, add_mul, sum_add_distrib] at this
  --> this : 0 ≤ ∑ x_1 ∈ univ ×ˢ range 10, ∑ x_2 ∈ univ ×ˢ range 10, kc (I x_1) (I x_2) * (Real.exp (-‖x x_1.1 - x x_2.1‖ ^ 2 / (ws x_1.2 + ws x_2.2)) / √(ws x_1.2 + ws x_2.2) ^ 3) + ∑ x_1 ∈ univ ×ˢ range 10, ∑ x_2 ∈ univ ×ˢ range 10, kc (I x_2) (I x_1) * (Real.exp (-‖x x_1.1 - x x_2.1‖ ^ 2 / (ws x_1.2 + ws x_2.2)) / √(ws x_1.2 + ws x_2.2) ^ 3)
  nth_rw 1 [sum_comm] at this
  --> this : 0 ≤ ∑ y ∈ univ ×ˢ range 10, ∑ x_1 ∈ univ ×ˢ range 10, kc (I x_1) (I y) * (Real.exp (-‖x x_1.1 - x y.1‖ ^ 2 / (ws x_1.2 + ws y.2)) / √(ws x_1.2 + ws y.2) ^ 3) + …
  rw [sum_congr rfl fun p _ => sum_congr rfl fun q _ => congrArg _ (P.symm q p), nonneg_add_self_iff, sum_comm] at this
  --> this : 0 ≤ ∑ y ∈ univ ×ˢ range 10, ∑ x_1 ∈ univ ×ˢ range 10, kc (I y) (I x_1) * …
  refine this.trans_eq ?_
  --> ⊢ ∑ y ∈ univ ×ˢ range 10, ∑ x_1 ∈ univ ×ˢ range 10, kc (I y) (I x_1) * (Real.exp (-‖x x_1.1 - x y.1‖ ^ 2 / (ws x_1.2 + ws y.2)) / √(ws x_1.2 + ws y.2) ^ 3) = …
  rw [sum_product]; refine sum_congr rfl fun i _ => ?_
  --> i : Fin 13;  x✝ : i ∈ univ
  --> ⊢ ∑ y ∈ range 10, ∑ x_1 ∈ univ ×ˢ range 10, kc (I (i, y)) (I x_1) * (Real.exp (-‖x x_1.1 - x (i, y).1‖ ^ 2 / (ws x_1.2 + ws (i, y).2)) / √(ws x_1.2 + ws (i, y).2) ^ 3) = ∑ j, KK (b i) (b j) ‖x i - x j‖
  rw [sum_comm, sum_product]; refine sum_congr rfl fun j _ => ?_
  --> j : Fin 13;  x✝ : j ∈ univ
  --> ⊢ ∑ y ∈ range 10, ∑ x_1 ∈ range 10, kc (I (i, x_1)) (I (j, y)) * (Real.exp (-‖x (j, y).1 - x (i, x_1).1‖ ^ 2 / (ws (j, y).2 + ws (i, x_1).2)) / √(ws (j, y).2 + ws (i, x_1).2) ^ 3) = KK (b i) (b j) ‖x i - x j‖
  rw [sum_comm, ← sum_range_div_mod]; refine sum_congr rfl fun k hk => ?_
  --> k : ℕ;  hk : k ∈ range 100
  --> ⊢ kc (I (i, k / 10)) (I (j, k % 10)) * (Real.exp (-‖x (j, k % 10).1 - x (i, k / 10).1‖ ^ 2 / (ws (j, k % 10).2 + ws (i, k / 10).2)) / √(ws (j, k % 10).2 + ws (i, k / 10).2) ^ 3) = kw (b i) (b j) k * Real.exp (-ka k * ‖x i - x j‖ ^ 2)
  simp only [I, kw, ka, Nat.mod_mod, show k/10%10=k/10 by rw [mem_range] at hk; omega, norm_sub_rev (x j), add_comm (ws (k%10))]
  --> ⊢ kc (b i * 10 + k / 10) (b j * 10 + k % 10) * (Real.exp (-‖x i - x j‖ ^ 2 / (ws (k / 10) + ws (k % 10))) / √(ws (k / 10) + ws (k % 10)) ^ 3) = kc (b i * 10 + k / 10) (b j * 10 + k % 10) / √(ws (k / 10) + ws (k % 10)) ^ 3 * Real.exp (-(1 / (ws (k / 10) + ws (k % 10))) * ‖x i - x j‖ ^ 2)
  ring_nf
end Lo
end
end

-- Module Upper
def Upper.Facts : Prop :=
  (∀ «a» : ℕ, «a» < (240 : ℕ) → (∀ «i» : ℕ, «i» < (4 : ℕ) → (∀ «j» : ℕ, «j» < (4 : ℕ) → ((Numerics.«uA» «a» «i» «j») = (Numerics.«uA» «a» «j» «i»))))) ∧
  (∀ «a» : ℕ, «a» < (240 : ℕ) → (Numerics.psd (4 : ℕ) fun «i» «j» : ℕ => ((Numerics.«uA» «a» «i» «j») - (if («i» = «j») then (0.000000001 : ℝ) else (0 : ℝ))))) ∧
  (((∑ «a» ∈ Finset.range (240 : ℕ), (∑ «b» ∈ Finset.range (240 : ℕ), (((Numerics.«uc» «a») * (Numerics.«uel» «a» «b»)) * (Numerics.«uc» «b»))))) < (0 : ℝ)) ∧
  True
section
noncomputable section
namespace Up
set_option maxHeartbeats 200000
open QM QM.ECG Finset Numerics
def S4 : Particles 4 := moving 4 (fun i => if i.val<2 then 1 else 10) (fun i => if i.val<2 then 1 else -1) (fun i => i) [] []
def S1 : Particles 1 := moving 1 (fun _ => 1) (fun _ => 1) (fun i => i) [] []
lemma pot {N m q l} : (moving N m q l [] []).potential = fun x => ∑ i, ∑ j ∈ Iio i, q i*q j/‖x i-x j‖ := by
  simp [moving, nuclearRepulsion]
lemma wt {N m q l} : Weight (moving N m q l [] []).potential := by rw [pot]; /-> ⊢ Weight fun x => ∑ i, ∑ j < i, q i * q j / ‖x i - x j‖ -/ fun_prop
lemma reg : Regular particles := by
  refine Mild.regular ?_ ?_ (sector_labels _ _)
  --> ⊢ Mild particles.potential
  · rw [particles, pot]; /-> ⊢ Mild fun x => ∑ i, ∑ j < i, ![-1, -1, -1, -1, -1, -1, -1, 1, 1, 1, 1, 1, 1] i * ![-1, -1, -1, -1, -1, -1, -1, 1, 1, 1, 1, 1, 1] j / ‖x i - x j‖ -/ fun_prop
  --> ⊢ ∀ (i : Fin 13), 0 < particles.mass i
  · intro i; /-> i : Fin 13 -/ fin_cases i <;> simp [particles, moving]
lemma sIio {N} (i : Fin N) (f : Fin N → ℝ) : ∑ j ∈ Iio i, f j = ∑ j, if j.val < i.val then f j else 0 := by
  rw [← sum_filter]; congr 1; ext; /-> ⊢ a✝ ∈ Iio i ↔ a✝ ∈ {a | ↑a < ↑i} -/ simp
def ga (a : ℕ) := gauss (square 4 (uA a)) (points 4 fun _ _ => 0)
lemma el {a b} (ha : (square 4 (uA a)).PosDef) (hb : (square 4 (uA b)).PosDef) :
    uel a b = form S4 (ga a) (ga b) + uE * ∫ x, ga a x * ga b x := by
  unfold uel
  extract_lets C0 C1 C2 C3 C4
  --> C0 C1 C2 C3 C4 : ℕ → ℕ → ℝ
  --> ⊢ √(Real.pi ^ 4 / (C0 0 0 * C1 1 1 * C2 2 2 * C3 3 3)) ^ 3 * (((∑ i ∈ range 4, (3 * ∑ j ∈ range 4, uA a i j * ∑ l ∈ range 4, C4 j l * uA b i l) / if i < 2 then 1 else 10) + ∑ i ∈ range 4, ∑ j ∈ range 4, if j < i then ((if i < 2 then 1 else -1) * if j < 2 then 1 else -1) * qm_avg_inv (C4 i i - C4 i j - C4 j i + C4 j j) 0 else 0) + uE) = …
  obtain ⟨h1,h2,h3,h4⟩ := of_tables ha hb (fun _ _ => 0) (fun _ _ => 0) C0 C4 (fun _ _ => 0) rfl rfl (by simp)
  --> h1 : (square 4 (uA a) + square 4 (uA b))⁻¹ = square 4 C4
  --> h2 : centre (square 4 (uA a)) (square 4 (uA b)) (points 4 fun x x_1 => 0) (points 4 fun x x_1 => 0) = points 4 fun x x_1 => 0
  --> h3 : overlap (square 4 (uA a)) (square 4 (uA b)) (points 4 fun x x_1 => 0) (points 4 fun x x_1 => 0) = Real.exp (∑ i ∈ range 4, ∑ k ∈ range 3, (0 - 0) * ∑ j ∈ range 4, uA a i j * (0 - 0)) * √(Real.pi ^ 4 / ∏ k ∈ range 4, eliminate C0 k k k) ^ 3
  --> h4 : ∀ (i : Fin 4), kineticRatio (square 4 (uA a)) (square 4 (uA b)) (points 4 fun x x_1 => 0) (points 4 fun x x_1 => 0) i = 3 * ∑ j ∈ range 4, uA a (↑i) j * ∑ l ∈ range 4, C4 j l * uA b (↑i) l - 2 * ∑ k ∈ range 3, (∑ j ∈ range 4, uA a (↑i) j * (0 - 0)) ^ 2
  have hK := (ha.add hb).inv
  --> hK : (square 4 (uA a) + square 4 (uA b))⁻¹.PosDef
  have hp : ∏ k ∈ range 4, eliminate C0 k k k = C0 0 0*C1 1 1*C2 2 2*C3 3 3 := by
    simp only [prod_range_succ, prod_range_zero, one_mul]; /-> ⊢ eliminate C0 0 0 0 * eliminate C0 1 1 1 * eliminate C0 2 2 2 * eliminate C0 3 3 3 = C0 0 0 * C1 1 1 * C2 2 2 * C3 3 3 -/ rfl
  rw [h1] at hK
  --> hK : (square 4 C4).PosDef
  have hv : avg (square 4 C4) (points 4 fun _ _ => 0) S4.potential = ∑ i ∈ range 4, ∑ j ∈ range 4, if j < i then (if i<2 then 1 else -1)*(if j<2 then 1 else -1)*qm_avg_inv (C4 i i-C4 i j-C4 j i+C4 j j) 0 else 0 := by
    rw [S4, pot, avg_sum hK _ fun _ _ => by fun_prop, sum_range]
    --> ⊢ (∑ i, avg (square 4 C4) (points 4 fun x x_1 => 0) fun x => ∑ j < i, ((if ↑i < 2 then 1 else -1) * if ↑j < 2 then 1 else -1) / ‖x i - x j‖) = ∑ i, ∑ j ∈ range 4, if j < ↑i then ((if ↑i < 2 then 1 else -1) * if j < 2 then 1 else -1) * qm_avg_inv (C4 ↑i ↑i - C4 (↑i) j - C4 j ↑i + C4 j j) 0 else 0
    refine sum_congr rfl fun i _ => ?_
    --> i : Fin 4;  x✝ : i ∈ univ  ⊢ (avg (square 4 C4) (points 4 fun x x_1 => 0) …) = …
    rw [avg_sum hK _ fun _ _ => by fun_prop, sum_congr rfl fun j hj => avg_pair hK _ _ (mem_Iio.1 hj).ne', sIio, sum_range]
    --> ⊢ (∑ j, if ↑j < ↑i then … * qm_avg_inv (square 4 C4 i i - square 4 C4 i j - square 4 C4 j i + square 4 C4 j j) (‖points 4 (fun x x_1 => 0) i - points 4 (fun x x_1 => 0) j‖ ^ 2) else 0) = ∑ i_1, if ↑i_1 < ↑i then ((if ↑i < 2 then 1 else -1) * if ↑i_1 < 2 then 1 else -1) * qm_avg_inv (C4 ↑i ↑i - C4 ↑i ↑i_1 - C4 ↑i_1 ↑i + C4 ↑i_1 ↑i_1) 0 else 0
    simp [points, square]
  --> hv : avg (square 4 C4) (points 4 fun x x_1 => 0) S4.potential = ∑ i ∈ range 4, ∑ j ∈ range 4, if j < i then ((if i < 2 then 1 else -1) * if j < 2 then 1 else -1) * qm_avg_inv (C4 i i - C4 i j - C4 j i + C4 j j) 0 else 0
  rw [ga, ga, form_gauss (S := S4) wt ha hb, integral_gauss_mul ha hb, h1, h2, h3, hp, hv]
  simp only [h4]
  clear_value C0 C1 C2 C3 C4
  simp [S4, moving, Fin.sum_univ_four, sum_range_succ, show (1.0:ℝ)=1 by norm_num]
  ring
def Ex {n} (S : Particles n) (E : ℝ) := ∃ R : ℝ, ∀ c : Space, ∃ f, Test f ∧ S.energy f < E*∫ x, f x^2 ∧ ∀ x, f x ≠ 0 → ∀ i, ‖x i-c‖ ≤ R
lemma exT {n} {S : Particles n} (w : Weight S.potential) {E : ℝ} {f : Config n → ℝ} (hf : Trial f) (h : S.energy f < E*∫ x, f x^2) : ∃ g, Test g ∧ S.energy g < E*∫ x, g x^2 := by
  obtain ⟨F,hF⟩ := hf.exists_approximates
  --> F : ℕ → Config n → ℝ;  hF : Approximates F f
  have a := hF.tendsto_form hF w
  --> a : Filter.Tendsto (fun n_1 => form S (F n_1) (F n_1)) Filter.atTop (nhds (form S f f))
  have b := hF.value.sq.integral
  --> b : Filter.Tendsto (fun n_1 => ∫ (x : Config n), F n_1 x ^ 2) Filter.atTop (nhds (∫ (x : Config n), f x ^ 2))
  simp only [form_self] at a
  --> a : Filter.Tendsto (fun n_1 => S.energy (F n_1)) Filter.atTop (nhds (S.energy f))
  obtain ⟨k,hk⟩ := (a.eventually_lt (b.const_mul E) h).exists
  --> k : ℕ;  hk : S.energy (F k) < E * ∫ (x : Config n), F k x ^ 2
  exact ⟨F k, hF.test k, hk⟩
lemma ftr {n} {S : Particles n} (g : Config n → ℝ) (c : Config n) (h : ∀ x, S.potential (x-c) = S.potential x) : S.energy (fun x => g (x-c)) = S.energy g := by
  rw [← form_self, ← form_self, form, form]
  --> ⊢ ∫ (x : Config n), ∑ i, ∑ k, pd (unitOf i k) (fun x => g (x - c)) x * pd (unitOf i k) (fun x => g (x - c)) x / (2 * S.mass i) + S.potential x * (g (x - c) * g (x - c)) = ∫ (x : Config n), ∑ i, ∑ k, pd (unitOf i k) g x * pd (unitOf i k) g x / (2 * S.mass i) + S.potential x * (g x * g x)
  conv_rhs => rw [← integral_sub_right_eq_self _ c]
  --> ⊢ … = ∫ (x : Config n), ∑ i, ∑ k, pd (unitOf i k) g (x - c) * pd (unitOf i k) g (x - c) / (2 * S.mass i) + S.potential (x - c) * (g (x - c) * g (x - c)) ∂volume
  simp only [pd_translate (f := g) c, h]
lemma ex {n m q l} {E : ℝ} {f : Config n → ℝ} (hf : Trial f) (h : (moving n m q l [] []).energy f < E*∫ x, f x^2) : Ex (moving n m q l [] []) E := by
  obtain ⟨g,tg,hg⟩ := exT (S := moving n m q l [] []) wt hf h
  --> g : (Fin n → Space) → ℝ;  tg : Test g
  --> hg : (moving n m q l [] []).energy g < E * ∫ (x : Fin n → Space), g x ^ 2
  obtain ⟨R,hR⟩ := tg.compact.isCompact.isBounded.exists_norm_le
  --> R : ℝ;  hR : ∀ x ∈ tsupport g, ‖x‖ ≤ R
  refine ⟨R, fun c => ⟨fun x => g (x-fun _ => c), ?_, ?_, fun x hx i => ?_⟩⟩
  --> c : Space  ⊢ Test fun x => g (x - fun x => c)
  · simpa [sub_eq_add_neg] using Motion.test (.refl ℝ (Config n)) (-fun _ => c) tg
  --> c : Space
  --> ⊢ ((moving n m q l [] []).energy fun x => g (x - fun x => c)) < E * ∫ (x : Fin n → Space), (fun x => g (x - fun x => c)) x ^ 2
  · rw [integral_sub_right_eq_self (fun x => g x^2), ftr g _ (fun x => by simp only [pot, Pi.sub_apply, sub_sub_sub_cancel_right])]; /-> ⊢ (moving n m q l [] []).energy g < E * ∫ (x : Fin n → Space), g x ^ 2 ∂volume -/ exact hg
  --> c : Space;  x : Fin n → Space;  hx : (fun x => g (x - fun x => c)) x ≠ 0;  i : Fin n  ⊢ ‖x i - c‖ ≤ R
  · have := (norm_le_pi_norm (x-fun _ => c) i).trans (hR _ (subset_tsupport g (Function.mem_support.2 hx)))
    --> this : ‖(x - fun x => c) i‖ ≤ R
    simpa only [Pi.sub_apply] using this
lemma ex4 (h : Upper.Facts) : Ex S4 (-uE) := by
  obtain ⟨h1,h2,h3,-⟩ := h
  --> h1 : ∀ a < 240, ∀ i < 4, ∀ j < 4, uA a i j = uA a j i
  --> h2 : ∀ a < 240, psd 4 fun i j => uA a i j - if i = j then 1e-9 else 0
  --> h3 : ∑ a ∈ range 240, ∑ b ∈ range 240, uc a * uel a b * uc b < 0
  have hp : ∀ a ∈ range 240, (square 4 (uA a)).PosDef := fun a ha => posDef_square (by norm_num) (h1 a (mem_range.1 ha)) (h2 a (mem_range.1 ha))
  have ht : ∀ a ∈ range 240, Trial (ga a) := fun a ha => trial_gauss (hp a ha) _
  refine ex (f := fun x => ∑ a ∈ range 240, uc a*ga a x) (Trial.sum _ fun a ha => by have := ht a ha; fun_prop) ?_
  --> ⊢ ((moving 4 (fun i => if ↑i < 2 then 1 else 10) (fun i => if ↑i < 2 then 1 else -1) (fun i => ↑i) [] []).energy fun x => ∑ a ∈ range 240, uc a * ga a x) < -uE * ∫ (x : Config 4), (∑ a ∈ range 240, uc a * ga a x) ^ 2
  change S4.energy _ < _
  --> ⊢ (S4.energy …) < …
  simp only [sq]
  --> ⊢ … < -uE * ∫ (x : Config 4), (∑ a ∈ range 240, uc a * ga a x) * ∑ a ∈ range 240, uc a * ga a x
  rw [← form_self, form_sum_sum (S := S4) wt _ _ _ _ ht ht, integral_sum_mul_sum _ _ _ _ fun a ha b hb => by have := ht a ha; have := ht b hb; fun_prop, ← sub_neg]
  --> ⊢ ∑ i ∈ range 240, ∑ j ∈ range 240, uc i * form S4 (ga i) (ga j) * uc j - -uE * ∑ i ∈ range 240, ∑ j ∈ range 240, (uc i * ∫ (x : Config 4), ga i x * ga j x) * uc j < 0
  refine lt_of_eq_of_lt ?_ h3
  --> ⊢ … = ∑ a ∈ range 240, ∑ b ∈ range 240, uc a * uel a b * uc b
  simp only [mul_sum, ← sum_sub_distrib]
  --> ⊢ ∑ x ∈ range 240, ∑ x_1 ∈ range 240, (uc x * form S4 (ga x) (ga x_1) * uc x_1 - -uE * ((uc x * ∫ (x_2 : Config 4), ga x x_2 * ga x_1 x_2) * uc x_1)) = …
  refine sum_congr rfl fun a ha => sum_congr rfl fun b hb => ?_
  --> a : ℕ;  ha : a ∈ range 240;  b : ℕ;  hb : b ∈ range 240
  --> ⊢ uc a * form S4 (ga a) (ga b) * uc b - -uE * ((uc a * ∫ (x : Config 4), ga a x * ga b x) * uc b) = uc a * uel a b * uc b
  rw [el (hp a ha) (hp b hb)]; /-> ⊢ … = uc a * (form S4 (ga a) (ga b) + uE * ∫ (x : Config 4), ga a x * ga b x) * uc b -/ ring
lemma ex1 : Ex S1 (1/10^6) := by
  have hp : (square 1 fun _ _ => 1/10^7).PosDef := posDef_square (ε := 1/10^7) (by norm_num) (by simp) (by intro x; simp)
  --> hp : (square 1 fun x x_1 => 1 / 10 ^ 7).PosDef
  obtain ⟨h1,h2,h3,h4⟩ := of_tables hp hp (fun _ _ => 0) (fun _ _ => 0) _ _ (fun _ _ => 0) rfl rfl (by simp)
  --> h1 : ((square 1 fun x x_1 => 1 / 10 ^ 7) + square 1 fun x x_1 => 1 / 10 ^ 7)⁻¹ = square 1 (eliminate (fun i j => 1 / 10 ^ 7 + 1 / 10 ^ 7) 1)
  --> h2 : centre (square 1 fun x x_1 => 1 / 10 ^ 7) (square 1 fun x x_1 => 1 / 10 ^ 7) (points 1 fun x x_1 => 0) (points 1 fun x x_1 => 0) = points 1 fun x x_1 => 0
  --> h3 : overlap (square 1 fun x x_1 => 1 / 10 ^ 7) (square 1 fun x x_1 => 1 / 10 ^ 7) (points 1 fun x x_1 => 0) (points 1 fun x x_1 => 0) = Real.exp (∑ i ∈ range 1, ∑ k ∈ range 3, (0 - 0) * ∑ j ∈ range 1, 1 / 10 ^ 7 * (0 - 0)) * √(Real.pi ^ 1 / ∏ k ∈ range 1, eliminate (fun i j => 1 / 10 ^ 7 + 1 / 10 ^ 7) k k k) ^ 3
  --> h4 : ∀ (i : Fin 1), kineticRatio (square 1 fun x x_1 => 1 / 10 ^ 7) (square 1 fun x x_1 => 1 / 10 ^ 7) (points 1 fun x x_1 => 0) (points 1 fun x x_1 => 0) i = 3 * ∑ j ∈ range 1, 1 / 10 ^ 7 * ∑ l ∈ range 1, eliminate (fun i j => 1 / 10 ^ 7 + 1 / 10 ^ 7) 1 j l * (1 / 10 ^ 7) - 2 * ∑ k ∈ range 3, (∑ j ∈ range 1, 1 / 10 ^ 7 * (0 - 0)) ^ 2
  refine ex (trial_gauss hp (points 1 fun _ _ => 0)) ?_
  --> ⊢ (moving 1 (fun x => 1) (fun x => 1) (fun i => ↑i) [] []).energy (gauss (square 1 fun x x_1 => 1 / 10 ^ 7) (points 1 fun x x_1 => 0)) < 1 / 10 ^ 6 * ∫ (x : Config 1), gauss (square 1 fun x x_1 => 1 / 10 ^ 7) (points 1 fun x x_1 => 0) x ^ 2
  simp only [sq]
  --> ⊢ … < 1 / 10 ^ 6 * ∫ (x : Config 1), … * gauss (square 1 fun x x_1 => 1 / 10 ^ 7) (points 1 fun x x_1 => 0) x
  rw [← form_self, form_gauss wt hp hp, integral_gauss_mul hp hp, mul_comm]
  apply mul_lt_mul_of_pos_right
  · simp only [h4, pot]; norm_num [avg, moving, eliminate, qm_eliminate, sIio]
  --> ⊢ 0 < overlap (square 1 fun x x_1 => 1 / 10 ^ 7) (square 1 fun x x_1 => 1 / 10 ^ 7) (points 1 fun x x_1 => 0) (points 1 fun x x_1 => 0)
  · rw [h3]; simp only [prod_range_one, eliminate]; /-> ⊢ 0 < Real.exp (∑ i ∈ range 1, ∑ k ∈ range 3, (0 - 0) * ∑ j ∈ range 1, 1 / 10 ^ 7 * (0 - 0)) * √(Real.pi ^ 1 / (1 / 10 ^ 7 + 1 / 10 ^ 7)) ^ 3 -/ positivity
lemma part {n} {S : Particles n} (hS : Weight S.potential) {E φ} (hφ : S.energy φ < E*∫ x, φ x^2) {f : Config 13 → ℝ} (hf : Test f)
    (e : Fin n → Fin 13) (he : Function.Injective e) (h : ∀ x, ∃ c, ∀ y, f ((Slice.several e he).put x y) = c*φ y) :
    ∑ a, (∫ x, gradSqOf (e a) f x)/(2*S.mass a) + ∫ x, S.potential (fun a => x (e a))*f x^2 ≤ E*∫ x, f x^2 := by
  have := ((Slice.Lifts.sum univ fun a _ => (lifts_gradSqOf hf he a (w := fun _ => 1) (by fun_prop)).div_const (2*S.mass a)).add ((Slice.several e he).lifts_mean hf.rapid hS)).le (((Slice.several e he).lifts_sq hf.rapid).const_mul E) fun x => by
    --> x : Config 13
    --> ⊢ ∑ a, (∫ (y : Config n), 1 * gradSqOf a (fun y => f ((Slice.several e he).put x y)) y) / (2 * S.mass a) + ∫ (y : Config n), S.potential y * (fun y => f ((Slice.several e he).put x y)) y ^ 2 ≤ E * ∫ (y : Config n), (fun y => f ((Slice.several e he).put x y)) y ^ 2
    simp only [one_mul]
    --> ⊢ ∑ x_1, (∫ (y : Config n), gradSqOf x_1 … y) / (2 * S.mass x_1) + ∫ (y : Config n), S.potential y * f ((Slice.several e he).put x y) ^ 2 ≤ E * ∫ (y : Config n), f ((Slice.several e he).put x y) ^ 2
    rw [← energy_eq hS (Slice.test _ hf x).trial]
    --> ⊢ (S.energy fun y => f ((Slice.several e he).put x y)) ≤ …
    obtain ⟨c,hc⟩ := h x
    --> c : ℝ;  hc : ∀ (y : Config n), f ((Slice.several e he).put x y) = c * φ y
    simp only [hc, mul_pow, integral_const_mul]
    --> ⊢ (S.energy fun y => c * φ y) ≤ E * (c ^ 2 * ∫ (a : Config n), φ a ^ 2)
    rw [← form_self, form_const_mul, form_comm, form_const_mul, form_self]
    --> ⊢ c * (c * S.energy φ) ≤ E * (c ^ 2 * ∫ (a : Config n), φ a ^ 2)
    nlinarith [sq_nonneg c]
  --> this : ∑ a, (∫ (x : Config 13), 1 * gradSqOf (e a) f x) / (2 * S.mass a) + ∫ (x : Config 13), S.potential ((Slice.several e he).get x) * f x ^ 2 ≤ E * ∫ (x : Config 13), f x ^ 2
  simpa using this
lemma nz {n} {S : Particles n} {E φ} (h : S.energy φ < E*∫ x, φ x^2) : ∃ x, φ x ≠ 0 := by
  by_contra! h0
  --> h0 : ∀ (x : Fin n → Space), φ x = 0  ⊢ False
  rw [funext h0] at h
  --> h : (S.energy fun x => 0) < E * ∫ (x : Fin n → Space), (fun x => 0) x ^ 2
  simp [Particles.energy, kinetic] at h
def lab : Fin 13 → ℕ := ![0,0,0,0,1,1,1,2,2,2,3,3,3]
def cl : Fin 13 → ℕ := ![0,1,2,3,0,1,2,0,1,2,0,1,2]
def qq (i : Fin 13) : ℝ := if lab i<2 then -1 else 1
lemma mass_eq (i) : particles.mass i = if lab i<2 then 1 else 10 := by fin_cases i <;> rfl
lemma pot1 : particles.potential = fun x => ∑ i, ∑ j ∈ Iio i, qq i*qq j/‖x i-x j‖ := by
  have : qq = ![-1,-1,-1,-1,-1,-1,-1,1,1,1,1,1,1] := by ext i; /-> i : Fin 13  ⊢ qq i = ![-1, -1, -1, -1, -1, -1, -1, 1, 1, 1, 1, 1, 1] i -/ fin_cases i <;> rfl
  rw [particles, pot, this]
lemma pot2 (x) : particles.potential x = (∑ i, ∑ j, qq i*qq j/‖x i-x j‖)/2 := by
  rw [pot1, eq_div_iff two_ne_zero, mul_two]
  --> ⊢ (fun x => ∑ i, ∑ j < i, qq i * qq j / ‖x i - x j‖) x + (fun x => ∑ i, ∑ j < i, qq i * qq j / ‖x i - x j‖) x = ∑ i, ∑ j, qq i * qq j / ‖x i - x j‖
  simp only [sIio]
  --> ⊢ ((∑ x_1, ∑ j, if ↑j < ↑x_1 then qq x_1 * qq j / ‖x x_1 - x j‖ else 0) + ∑ x_1, ∑ j, if ↑j < ↑x_1 then qq x_1 * qq j / ‖x x_1 - x j‖ else 0) = ∑ i, ∑ j, qq i * qq j / ‖x i - x j‖
  nth_rw 1 [sum_comm]
  --> ⊢ ((∑ y, ∑ x_1, if ↑y < ↑x_1 then qq x_1 * qq y / ‖x x_1 - x y‖ else 0) + …) = ∑ i, ∑ j, qq i * qq j / ‖x i - x j‖
  simp only [← sum_add_distrib]
  --> ⊢ ∑ x_1, ∑ x_2, ((if ↑x_1 < ↑x_2 then qq x_2 * qq x_1 / ‖x x_2 - x x_1‖ else 0) + if ↑x_2 < ↑x_1 then qq x_1 * qq x_2 / ‖x x_1 - x x_2‖ else 0) = ∑ i, ∑ j, qq i * qq j / ‖x i - x j‖
  refine sum_congr rfl fun i _ => sum_congr rfl fun j _ => ?_
  --> i : Fin 13;  x✝¹ : i ∈ univ;  j : Fin 13;  x✝ : j ∈ univ
  --> ⊢ ((if ↑i < ↑j then qq j * qq i / ‖x j - x i‖ else 0) + if ↑j < ↑i then qq i * qq j / ‖x i - x j‖ else 0) = qq i * qq j / ‖x i - x j‖
  rcases lt_trichotomy i j with h|h|h
  --> h : i < j
  · simp [h, h.not_gt, norm_sub_rev, mul_comm]
  --> h : i = j
  · simp [h]
  --> h : j < i
  · simp [h, h.not_gt]
lemma anti {f : Config 13 → ℝ} (hf : Test f) {E} (h : particles.energy f < E*∫ x, f x^2)
    (hd : ∀ (σ : Equiv.Perm (Fin 13)), (∀ i, lab (σ i) = lab i) → ∀ x, f x ≠ 0 → f (x∘σ) ≠ 0 → σ = 1) : particles.groundEnergy < E := by
  obtain ⟨G,hG⟩ : ∃ G : Finset (Equiv.Perm (Fin 13)), ∀ σ, σ ∈ G ↔ ∀ i, lab (σ i) = lab i := (Set.toFinite {σ : Equiv.Perm (Fin 13) | ∀ i, lab (σ i) = lab i}).exists_finset
  let F (σ : Equiv.Perm (Fin 13)) (x : Config 13) := f (x∘σ)
  have hF σ : Test (F σ) := hf.comp (Proper.perm σ) (contDiff_pi.2 fun i => contDiff_apply _ _ _)
  let s (σ : Equiv.Perm (Fin 13)) : ℝ := (σ.sign : ℤ)
  have hs σ : s σ*s σ = 1 := by simp [s, ← Int.cast_mul]
  have z : ∀ σ ∈ G, ∀ τ ∈ G, τ ≠ σ → ∀ x, F σ x*F τ x = 0 := by
    intro σ h1 τ h2 hn x
    --> σ : Equiv.Perm (Fin 13);  h1 : σ ∈ G;  τ : Equiv.Perm (Fin 13);  h2 : τ ∈ G;  hn : τ ≠ σ
    --> x : Config 13
    by_contra h0
    --> h0 : ¬F σ x * F τ x = 0  ⊢ False
    rw [hG] at h1 h2
    --> h1 : ∀ (i : Fin 13), lab (σ i) = lab i;  h2 : ∀ (i : Fin 13), lab (τ i) = lab i
    refine hn (inv_mul_eq_one.1 (hd (σ⁻¹*τ) (fun i => by rw [← h1]; simp [h2]) (x∘σ) (left_ne_zero_of_mul h0) ?_)).symm
    --> ⊢ f ((x ∘ ⇑σ) ∘ ⇑(σ⁻¹ * τ)) ≠ 0
    simpa [F, Function.comp_def] using right_ne_zero_of_mul h0
  have zd {a b : Config 13 → ℝ} (ha : Test a) (hb : Test b) (h : ∀ x, a x*b x = 0) (v x) : pd v b x*a x = 0 := by
    have := pd_mul (v := v) (x := x) ha.differentiableAt hb.differentiableAt
    --> this : pd v (fun y => a y * b y) x = pd v a x * b x + a x * pd v b x
    simp only [h, pd_const] at this
    --> this : 0 = pd v a x * b x + a x * pd v b x
    rcases mul_eq_zero.1 (h x) with k|k <;> simp only [k] at this ⊢ <;> linarith
  refine reg.groundEnergy_lt (φ := fun x => ∑ σ ∈ G, s σ*F σ x) (Test.admits (by fun_prop) ?_) ?_
  --> ⊢ particles.Allowed fun x => ∑ σ ∈ G, s σ * F σ x
  · intro i j hij (hl : lab i = lab j) x
    --> i j : Fin 13;  hij : i ≠ j;  hl : lab i = lab j;  x : Fin 13 → Space
    --> ⊢ (fun x => ∑ σ ∈ G, s σ * F σ x) (x ∘ ⇑(Equiv.swap i j)) = if ![0, 0, 0, 0, 1, 1, 1, 2, 2, 2, 3, 3, 3] i ∈ [] then (fun x => ∑ σ ∈ G, s σ * F σ x) x else -(fun x => ∑ σ ∈ G, s σ * F σ x) x
    have hw k : lab (Equiv.swap i j k) = lab k := by rw [Equiv.swap_apply_def]; /-> ⊢ lab (if k = i then j else if k = j then i else k) = lab k -/ split_ifs <;> simp only [*]
    simp only [List.not_mem_nil, if_false, ← sum_neg_distrib]
    --> ⊢ ∑ σ ∈ G, s σ * F σ (x ∘ ⇑(Equiv.swap i j)) = ∑ x_1 ∈ G, -(s x_1 * F x_1 x)
    refine sum_equiv (Equiv.mulLeft (Equiv.swap i j)) (by simp [hG, hw]) fun σ _ => ?_
    --> σ : Equiv.Perm (Fin 13);  x✝ : σ ∈ G
    --> ⊢ s σ * F σ (x ∘ ⇑(Equiv.swap i j)) = -(s ((Equiv.mulLeft (Equiv.swap i j)) σ) * F ((Equiv.mulLeft (Equiv.swap i j)) σ) x)
    simp [s, F, hij, Function.comp_def]
  --> ⊢ (particles.energy fun x => ∑ σ ∈ G, s σ * F σ x) < E * ∫ (x : Config 13), (∑ σ ∈ G, s σ * F σ x) ^ 2
  simp only [sq] at h ⊢
  --> h : particles.energy f < E * ∫ (x : Config 13), f x * f x
  --> ⊢ … < E * ∫ (x : Config 13), (∑ σ ∈ G, s σ * F σ x) * ∑ σ ∈ G, s σ * F σ x
  rw [← form_self, form_sum_sum reg.weight _ _ _ _ (fun σ _ => (hF σ).trial) (fun σ _ => (hF σ).trial), integral_sum_mul_sum _ _ _ _ fun _ _ _ _ => by fun_prop, mul_sum]
  --> ⊢ ∑ i ∈ G, ∑ j ∈ G, s i * form particles (F i) (F j) * s j < ∑ i ∈ G, E * ∑ j ∈ G, (s i * ∫ (x : Config 13), F i x * F j x) * s j
  refine sum_lt_sum_of_nonempty ⟨1, by simp [hG]⟩ fun σ h1 => ?_
  --> σ : Equiv.Perm (Fin 13);  h1 : σ ∈ G
  --> ⊢ ∑ j ∈ G, s σ * form particles (F σ) (F j) * s j < E * ∑ j ∈ G, (s σ * ∫ (x : Config 13), F σ x * F j x) * s j
  rw [sum_eq_single_of_mem σ h1 fun τ h2 hn => ?_, sum_eq_single_of_mem σ h1 fun τ h2 hn => by simp [z σ h1 τ h2 hn]]
  --> ⊢ s σ * form particles (F σ) (F σ) * s σ < E * ((s σ * ∫ (x : Config 13), F σ x * F σ x) * s σ)
  · rw [hG] at h1
    --> h1 : ∀ (i : Fin 13), lab (σ i) = lab i
    simp only [mul_right_comm _ _ (s σ), hs, one_mul]
    --> ⊢ form particles (F σ) (F σ) < E * ∫ (x : Config 13), F σ x * F σ x
    rw [← form_self, form, ← integral_relabel σ, ← integral_relabel σ (fun x => f x*f x)] at h
    --> h : ∫ (x : Config 13), ∑ i, ∑ k, pd (unitOf i k) f (x ∘ ⇑σ) * pd (unitOf i k) f (x ∘ ⇑σ) / (2 * particles.mass i) + particles.potential (x ∘ ⇑σ) * (f (x ∘ ⇑σ) * f (x ∘ ⇑σ)) < E * ∫ (x : Config 13), f (x ∘ ⇑σ) * f (x ∘ ⇑σ)
    refine lt_of_eq_of_lt ?_ h
    --> ⊢ form particles (F σ) (F σ) = ∫ (x : Config 13), ∑ i, ∑ k, pd (unitOf i k) f (x ∘ ⇑σ) * pd (unitOf i k) f (x ∘ ⇑σ) / (2 * particles.mass i) + particles.potential (x ∘ ⇑σ) * (f (x ∘ ⇑σ) * f (x ∘ ⇑σ))
    unfold form
    --> ⊢ ∫ (x : Config 13), ∑ i, ∑ k, pd (unitOf i k) (F σ) x * pd (unitOf i k) (F σ) x / (2 * particles.mass i) + particles.potential x * (F σ x * F σ x) = …
    congr 1 with x
    --> x : Config 13
    --> ⊢ ∑ i, ∑ k, pd (unitOf i k) (F σ) x * pd (unitOf i k) (F σ) x / (2 * particles.mass i) + particles.potential x * (F σ x * F σ x) = ∑ i, ∑ k, pd (unitOf i k) f (x ∘ ⇑σ) * pd (unitOf i k) f (x ∘ ⇑σ) / (2 * particles.mass i) + particles.potential (x ∘ ⇑σ) * (f (x ∘ ⇑σ) * f (x ∘ ⇑σ))
    congr 1
    --> ⊢ ∑ i, ∑ k, pd (unitOf i k) (F σ) x * pd (unitOf i k) (F σ) x / (2 * particles.mass i) = ∑ i, ∑ k, pd (unitOf i k) f (x ∘ ⇑σ) * pd (unitOf i k) f (x ∘ ⇑σ) / (2 * particles.mass i)
    · rw [← Equiv.sum_comp σ]; /-> ⊢ ∑ i, ∑ k, pd (unitOf (σ i) k) (F σ) x * pd (unitOf (σ i) k) (F σ) x / (2 * particles.mass (σ i)) = … -/ simp only [F, pd_relabel, mass_eq, h1]
    --> ⊢ particles.potential x * (F σ x * F σ x) = particles.potential (x ∘ ⇑σ) * (f (x ∘ ⇑σ) * f (x ∘ ⇑σ))
    · congr 1
      --> ⊢ particles.potential x = particles.potential (x ∘ ⇑σ)
      rw [pot2, pot2, ← Equiv.sum_comp σ]
      --> ⊢ (∑ i, ∑ j, qq (σ i) * qq j / ‖x (σ i) - x j‖) / 2 = (∑ i, ∑ j, qq i * qq j / ‖(x ∘ ⇑σ) i - (x ∘ ⇑σ) j‖) / 2
      congr 2 with i
      --> i : Fin 13  ⊢ ∑ j, qq (σ i) * qq j / ‖x (σ i) - x j‖ = ∑ j, qq i * qq j / ‖(x ∘ ⇑σ) i - (x ∘ ⇑σ) j‖
      rw [← Equiv.sum_comp σ]; /-> ⊢ ∑ i_1, qq (σ i) * qq (σ i_1) / ‖x (σ i) - x (σ i_1)‖ = ∑ j, qq i * qq j / ‖(x ∘ ⇑σ) i - (x ∘ ⇑σ) j‖ -/ simp only [qq, h1, Function.comp]
  --> τ : Equiv.Perm (Fin 13);  h2 : τ ∈ G;  hn : τ ≠ σ  ⊢ s σ * form particles (F σ) (F τ) * s τ = 0
  · have := fun v => zd ((hF τ).pd v) (hF σ) (zd (hF σ) (hF τ) (z σ h1 τ h2 hn) v) v
    --> this : ∀ (v x : Config 13), pd v (F σ) x * pd v (F τ) x = 0
    simp [form, this, z σ h1 τ h2 hn]
def e0 : Fin 4 → Fin 13 := ![0,4,7,10]
def e1 : Fin 4 → Fin 13 := ![1,5,8,11]
def e2 : Fin 4 → Fin 13 := ![2,6,9,12]
def e3 : Fin 1 → Fin 13 := ![3]
lemma s13 (f : Fin 13 → ℝ) : ∑ i, f i = f 0+f 1+f 2+f 3+f 4+f 5+f 6+f 7+f 8+f 9+f 10+f 11+f 12 := by
  simp only [Fin.sum_univ_castSucc, Fin.sum_univ_zero, zero_add]; rfl
lemma split (x : Config 13) (h : ∀ i j, cl i ≠ cl j → 10^9 ≤ ‖x i-x j‖) : particles.potential x ≤ S4.potential (fun a => x (e0 a))+S4.potential (fun a => x (e1 a))+S4.potential (fun a => x (e2 a))+1/10^6 := by
  have : particles.potential x ≤ (∑ i, ∑ j, if cl i = cl j then qq i*qq j/‖x i-x j‖ else 1/10^9)/2 := by
    rw [pot2]; gcongr with i _ j _
    --> i : Fin 13;  a✝¹ : i ∈ univ;  j : Fin 13;  a✝ : j ∈ univ
    --> ⊢ qq i * qq j / ‖x i - x j‖ ≤ if cl i = cl j then qq i * qq j / ‖x i - x j‖ else 1 / 10 ^ 9
    split_ifs with k
    --> k : cl i = cl j  ⊢ qq i * qq j / ‖x i - x j‖ ≤ qq i * qq j / ‖x i - x j‖
    · rfl
    --> k : ¬cl i = cl j  ⊢ qq i * qq j / ‖x i - x j‖ ≤ 1 / 10 ^ 9
    · exact div_le_div₀ zero_le_one (by unfold qq; split_ifs <;> norm_num) (by norm_num) (h i j k)
  simp only [s13] at this
  simp [cl, qq, lab] at this
  simp only [S4, pot, sIio, Fin.sum_univ_four]
  simp [e0,e1,e2]
  --> ⊢ particles.potential x ≤ ‖x 4 - x 0‖⁻¹ + (-1 / ‖x 7 - x 0‖ + -1 / ‖x 7 - x 4‖) + (-1 / ‖x 10 - x 0‖ + -1 / ‖x 10 - x 4‖ + ‖x 10 - x 7‖⁻¹) + (‖x 5 - x 1‖⁻¹ + (-1 / ‖x 8 - x 1‖ + -1 / ‖x 8 - x 5‖) + (-1 / ‖x 11 - x 1‖ + -1 / ‖x 11 - x 5‖ + ‖x 11 - x 8‖⁻¹)) + (‖x 6 - x 2‖⁻¹ + (-1 / ‖x 9 - x 2‖ + -1 / ‖x 9 - x 6‖) + (-1 / ‖x 12 - x 2‖ + -1 / ‖x 12 - x 6‖ + ‖x 12 - x 9‖⁻¹)) + (10 ^ 6)⁻¹
  simp only [norm_sub_rev] at this ⊢
  --> ⊢ particles.potential x ≤ ‖x 0 - x 4‖⁻¹ + (-1 / ‖x 0 - x 7‖ + -1 / ‖x 4 - x 7‖) + (-1 / ‖x 0 - x 10‖ + -1 / ‖x 4 - x 10‖ + ‖x 7 - x 10‖⁻¹) + (‖x 1 - x 5‖⁻¹ + (-1 / ‖x 1 - x 8‖ + -1 / ‖x 5 - x 8‖) + (-1 / ‖x 1 - x 11‖ + -1 / ‖x 5 - x 11‖ + ‖x 8 - x 11‖⁻¹)) + (‖x 2 - x 6‖⁻¹ + (-1 / ‖x 2 - x 9‖ + -1 / ‖x 6 - x 9‖) + (-1 / ‖x 2 - x 12‖ + -1 / ‖x 6 - x 12‖ + ‖x 9 - x 12‖⁻¹)) + (10 ^ 6)⁻¹
  linarith
set_option maxHeartbeats 1000000 in
theorem upper (h : Upper.Facts) : quantity < -2.93903 := by
  obtain ⟨R1,H1⟩ := ex4 h
  --> R1 : ℝ
  --> H1 : ∀ (c : Space), ∃ f, Test f ∧ S4.energy f < -uE * ∫ (x : Fin 4 → Space), f x ^ 2 ∧ ∀ (x : Fin 4 → Space), f x ≠ 0 → ∀ (i : Fin 4), ‖x i - c‖ ≤ R1
  obtain ⟨R2,H2⟩ := ex1
  --> R2 : ℝ
  --> H2 : ∀ (c : Space), ∃ f, Test f ∧ S1.energy f < 1 / 10 ^ 6 * ∫ (x : Fin 1 → Space), f x ^ 2 ∧ ∀ (x : Fin 1 → Space), f x ≠ 0 → ∀ (i : Fin 1), ‖x i - c‖ ≤ R2
  obtain ⟨R,r0,r1,r2⟩ : ∃ R : ℝ, 0≤R ∧ R1≤R ∧ R2≤R := ⟨max 0 (max R1 R2), by simp⟩
  obtain ⟨c,hc⟩ : ∃ c : ℕ → Space, ∀ a b, a≠b → 2*R+10^9 ≤ ‖c a-c b‖ := by
    obtain ⟨v,hv⟩ := exists_norm_eq Space (c := 2*R+10^9) (by positivity)
    --> v : Space;  hv : ‖v‖ = 2 * R + 10 ^ 9
    refine ⟨fun a => (a:ℝ)•v, fun a b hab => ?_⟩
    --> a b : ℕ;  hab : a ≠ b  ⊢ 2 * R + 10 ^ 9 ≤ ‖(fun a => ↑a • v) a - (fun a => ↑a • v) b‖
    rw [← sub_smul, norm_smul, hv]
    --> ⊢ 2 * R + 10 ^ 9 ≤ ‖↑a - ↑b‖ * (2 * R + 10 ^ 9)
    exact le_mul_of_one_le_left (by positivity) (Nat.pairwise_one_le_dist hab)
  obtain ⟨f0,t0,E0,s0⟩ := H1 (c 0)
  --> f0 : (Fin 4 → Space) → ℝ;  t0 : Test f0;  E0 : S4.energy f0 < -uE * ∫ (x : Fin 4 → Space), f0 x ^ 2
  --> s0 : ∀ (x : Fin 4 → Space), f0 x ≠ 0 → ∀ (i : Fin 4), ‖x i - c 0‖ ≤ R1
  obtain ⟨f1,t1,E1,s1⟩ := H1 (c 1)
  --> f1 : (Fin 4 → Space) → ℝ;  t1 : Test f1;  E1 : S4.energy f1 < -uE * ∫ (x : Fin 4 → Space), f1 x ^ 2
  --> s1 : ∀ (x : Fin 4 → Space), f1 x ≠ 0 → ∀ (i : Fin 4), ‖x i - c 1‖ ≤ R1
  obtain ⟨f2,t2,E2,s2⟩ := H1 (c 2)
  --> f2 : (Fin 4 → Space) → ℝ;  t2 : Test f2;  E2 : S4.energy f2 < -uE * ∫ (x : Fin 4 → Space), f2 x ^ 2
  --> s2 : ∀ (x : Fin 4 → Space), f2 x ≠ 0 → ∀ (i : Fin 4), ‖x i - c 2‖ ≤ R1
  obtain ⟨f3,t3,E3,s3⟩ := H2 (c 3)
  --> f3 : (Fin 1 → Space) → ℝ;  t3 : Test f3
  --> E3 : S1.energy f3 < 1 / 10 ^ 6 * ∫ (x : Fin 1 → Space), f3 x ^ 2
  --> s3 : ∀ (x : Fin 1 → Space), f3 x ≠ 0 → ∀ (i : Fin 1), ‖x i - c 3‖ ≤ R2
  obtain ⟨f,df⟩ : ∃ f : Config 13 → ℝ, f = fun x => f0 (fun a => x (e0 a))*f1 (fun a => x (e1 a))*f2 (fun a => x (e2 a))*f3 (fun a => x (e3 a)) := ⟨_,rfl⟩
  have sp x (hx : f x ≠ 0) i : ‖x i-c (cl i)‖ ≤ R := by
    simp only [df, mul_ne_zero_iff] at hx
    --> hx : (((f0 fun a => x (e0 a)) ≠ 0 ∧ (f1 fun a => x (e1 a)) ≠ 0) ∧ (f2 fun a => x (e2 a)) ≠ 0) ∧ (f3 fun a => x (e3 a)) ≠ 0
    have : ∀ i, (∃ a, i = e0 a ∧ cl i = 0) ∨ (∃ a, i = e1 a ∧ cl i = 1) ∨ (∃ a, i = e2 a ∧ cl i = 2) ∨ (∃ a, i = e3 a ∧ cl i = 3) := by decide
    rcases this i with ⟨a,rfl,k⟩|⟨a,rfl,k⟩|⟨a,rfl,k⟩|⟨a,rfl,k⟩ <;> rw [k]
    --> a : Fin 4;  k : cl (e0 a) = 0  ⊢ ‖x (e0 a) - c 0‖ ≤ R
    exacts [(s0 _ hx.1.1.1 a).trans r1,(s1 _ hx.1.1.2 a).trans r1,(s2 _ hx.1.2 a).trans r1,(s3 _ hx.2 a).trans r2]
  have far {x y} (hx : f x ≠ 0) (hy : f y ≠ 0) i j (k : cl i ≠ cl j) : 10^9 ≤ ‖x i-y j‖ := by
    have := dist_triangle4 (c (cl i)) (x i) (y j) (c (cl j))
    --> this : dist (c (cl i)) (c (cl j)) ≤ dist (c (cl i)) (x i) + dist (x i) (y j) + dist (y j) (c (cl j))
    simp only [dist_eq_norm] at this
    --> this : ‖c (cl i) - c (cl j)‖ ≤ ‖c (cl i) - x i‖ + ‖x i - y j‖ + ‖y j - c (cl j)‖
    linarith [sp x hx i, sp y hy j, hc _ _ k, norm_sub_rev (x i) (c (cl i))]
  have hf : Test f := by
    constructor
    --> ⊢ ContDiff ℝ (↑⊤) f
    · have := t0.smooth; have := t1.smooth; have := t2.smooth; have := t3.smooth
      --> this✝² : ContDiff ℝ (↑⊤) f0;  this✝¹ : ContDiff ℝ (↑⊤) f1;  this✝ : ContDiff ℝ (↑⊤) f2
      --> this : ContDiff ℝ (↑⊤) f3
      rw [df]; /-> ⊢ ContDiff ℝ ↑⊤ fun x => (((f0 fun a => x (e0 a)) * f1 fun a => x (e1 a)) * f2 fun a => x (e2 a)) * f3 fun a => x (e3 a) -/ fun_prop
    --> ⊢ HasCompactSupport f
    · exact .of_support_subset_isCompact (isCompact_closedBall (fun i => c (cl i)) R) fun x hx => mem_closedBall_iff_norm.2 ((pi_norm_le_iff_of_nonneg r0).2 (sp x hx))
  have pos : 0 < ∫ x, f x^2 := by
    obtain ⟨a,ha⟩ := nz E0; obtain ⟨b,hb⟩ := nz E1; obtain ⟨c,hc⟩ := nz E2; obtain ⟨d,hd⟩ := nz E3
    --> hc✝ : ∀ (a b : ℕ), a ≠ b → 2 * R + 10 ^ 9 ≤ ‖c✝ a - c✝ b‖
    --> s0 : ∀ (x : Fin 4 → Space), f0 x ≠ 0 → ∀ (i : Fin 4), ‖x i - c✝ 0‖ ≤ R1
    --> s1 : ∀ (x : Fin 4 → Space), f1 x ≠ 0 → ∀ (i : Fin 4), ‖x i - c✝ 1‖ ≤ R1
    --> s2 : ∀ (x : Fin 4 → Space), f2 x ≠ 0 → ∀ (i : Fin 4), ‖x i - c✝ 2‖ ≤ R1
    --> s3 : ∀ (x : Fin 1 → Space), f3 x ≠ 0 → ∀ (i : Fin 1), ‖x i - c✝ 3‖ ≤ R2
    --> sp : ∀ (x : Config 13), f x ≠ 0 → ∀ (i : Fin 13), ‖x i - c✝ (cl i)‖ ≤ R;  a : Fin 4 → Space
    --> ha : f0 a ≠ 0;  b : Fin 4 → Space;  hb : f1 b ≠ 0;  c : Fin 4 → Space;  hc : f2 c ≠ 0
    --> d : Fin 1 → Space;  hd : f3 d ≠ 0
    refine (hf.pow 2).continuous.integral_pos_of_hasCompactSupport_nonneg_nonzero (x := ![a 0,b 0,c 0,d 0,a 1,b 1,c 1,a 2,b 2,c 2,a 3,b 3,c 3]) (hf.pow 2).compact (fun x => sq_nonneg _) (pow_ne_zero _ ?_)
    --> ⊢ f ![a 0, b 0, c 0, d 0, a 1, b 1, c 1, a 2, b 2, c 2, a 3, b 3, c 3] ≠ 0
    refine ne_of_eq_of_ne ?_ (mul_ne_zero (mul_ne_zero (mul_ne_zero ha hb) hc) hd)
    --> ⊢ f ![a 0, b 0, c 0, d 0, a 1, b 1, c 1, a 2, b 2, c 2, a 3, b 3, c 3] = f0 a * f1 b * f2 c * f3 d
    simp only [df]
    --> ⊢ ((((f0 fun a_1 => … (e0 a_1)) * f1 fun a_1 => ![a 0, b 0, c 0, d 0, a 1, b 1, c 1, a 2, b 2, c 2, a 3, b 3, c 3] (e1 a_1)) * f2 fun a_1 => ![a 0, b 0, c 0, d 0, a 1, b 1, c 1, a 2, b 2, c 2, a 3, b 3, c 3] (e2 a_1)) * f3 fun a_1 => ![a 0, b 0, c 0, d 0, a 1, b 1, c 1, a 2, b 2, c 2, a 3, b 3, c 3] (e3 a_1)) = f0 a * f1 b * f2 c * f3 d
    refine congrArg₂ _ (congrArg₂ _ (congrArg₂ _ (congrArg _ ?_) (congrArg _ ?_)) (congrArg _ ?_)) (congrArg _ ?_) <;> funext i <;> fin_cases i <;> rfl
  have ot {n m} (e : Fin n → Fin 13) (g : Fin m → Fin 13) (k : ∀ b a, g b ≠ e a) he x y b := Slice.several_put_other (e := e) he x y (k b)
  --> ot : ∀ {n m : ℕ} (e : Fin n → Fin 13) (g : Fin m → Fin 13), (∀ (b : Fin m) (a : Fin n), g b ≠ e a) → ∀ (he : Function.Injective e) (x : Config 13) (y : Config n) (b : Fin m), (Slice.several e he).put x y (g b) = x (g b)
  have p0 := part (S := S4) wt E0 hf e0 (by decide) fun x => ⟨f1 (fun a => x (e1 a))*f2 (fun a => x (e2 a))*f3 (fun a => x (e3 a)), fun y => by simp only [df, Slice.several_put, ot e0 e1 (by decide), ot e0 e2 (by decide), ot e0 e3 (by decide)]; /-> x : Config 13;  y : Config 4  ⊢ ((((f0 fun a => y a) * f1 fun a => x (e1 a)) * f2 fun a => x (e2 a)) * f3 fun a => x (e3 a)) = (((f1 fun a => x (e1 a)) * f2 fun a => x (e2 a)) * f3 fun a => x (e3 a)) * f0 y -/ try ring⟩
  --> p0 : ∑ a, (∫ (x : Config 13), gradSqOf (e0 a) f x) / (2 * S4.mass a) + ∫ (x : Config 13), (S4.potential fun a => x (e0 a)) * f x ^ 2 ≤ -uE * ∫ (x : Config 13), f x ^ 2
  have p1 := part (S := S4) wt E1 hf e1 (by decide) fun x => ⟨f0 (fun a => x (e0 a))*f2 (fun a => x (e2 a))*f3 (fun a => x (e3 a)), fun y => by simp only [df, Slice.several_put, ot e1 e0 (by decide), ot e1 e2 (by decide), ot e1 e3 (by decide)]; /-> x : Config 13;  y : Config 4  ⊢ ((((f0 fun a => x (e0 a)) * f1 fun a => y a) * f2 fun a => x (e2 a)) * f3 fun a => x (e3 a)) = (((f0 fun a => x (e0 a)) * f2 fun a => x (e2 a)) * f3 fun a => x (e3 a)) * f1 y -/ try ring⟩
  --> p1 : ∑ a, (∫ (x : Config 13), gradSqOf (e1 a) f x) / (2 * S4.mass a) + ∫ (x : Config 13), (S4.potential fun a => x (e1 a)) * f x ^ 2 ≤ -uE * ∫ (x : Config 13), f x ^ 2
  have p2 := part (S := S4) wt E2 hf e2 (by decide) fun x => ⟨f0 (fun a => x (e0 a))*f1 (fun a => x (e1 a))*f3 (fun a => x (e3 a)), fun y => by simp only [df, Slice.several_put, ot e2 e0 (by decide), ot e2 e1 (by decide), ot e2 e3 (by decide)]; /-> x : Config 13;  y : Config 4  ⊢ ((((f0 fun a => x (e0 a)) * f1 fun a => x (e1 a)) * f2 fun a => y a) * f3 fun a => x (e3 a)) = (((f0 fun a => x (e0 a)) * f1 fun a => x (e1 a)) * f3 fun a => x (e3 a)) * f2 y -/ try ring⟩
  --> p2 : ∑ a, (∫ (x : Config 13), gradSqOf (e2 a) f x) / (2 * S4.mass a) + ∫ (x : Config 13), (S4.potential fun a => x (e2 a)) * f x ^ 2 ≤ -uE * ∫ (x : Config 13), f x ^ 2
  have p3 := part (S := S1) wt E3 hf e3 (by decide) fun x => ⟨f0 (fun a => x (e0 a))*f1 (fun a => x (e1 a))*f2 (fun a => x (e2 a)), fun y => by simp only [df, Slice.several_put, ot e3 e0 (by decide), ot e3 e1 (by decide), ot e3 e2 (by decide)]; try ring⟩
  --> p3 : ∑ a, (∫ (x : Config 13), gradSqOf (e3 a) f x) / (2 * S1.mass a) + ∫ (x : Config 13), (S1.potential fun a => x (e3 a)) * f x ^ 2 ≤ 1 / 10 ^ 6 * ∫ (x : Config 13), f x ^ 2
  refine anti hf ?_ fun σ hσ x h1 h2 => ?_
  --> ⊢ particles.energy f < -2.93903 * ∫ (x : Config 13), f x ^ 2
  · have w (e : Fin 4 → Fin 13) : Weight fun x : Config 13 => S4.potential fun a => x (e a) := by rw [S4,pot]; /-> ⊢ Weight fun x => (fun x => ∑ i, ∑ j < i, ((if ↑i < 2 then 1 else -1) * if ↑j < 2 then 1 else -1) / ‖x i - x j‖) fun a => x (e a) -/ fun_prop
    have w0 := reg.weight
    --> w0 : Weight particles.potential
    have : ∫ x, particles.potential x*f x^2 ≤ ∫ x, (S4.potential (fun a => x (e0 a))*f x^2+S4.potential (fun a => x (e1 a))*f x^2+S4.potential (fun a => x (e2 a))*f x^2+1/10^6*f x^2) := by
      refine integral_mono (by fun_prop) (by simp only [S4,pot]; fun_prop) fun x => ?_
      --> x : Fin 13 → Space  ⊢ particles.potential x * f x ^ 2 ≤ …
      by_cases k : f x = 0
      --> k : f x = 0
      · simp [k]
      --> k : ¬f x = 0
      · have := mul_le_mul_of_nonneg_right (split x (far k k)) (sq_nonneg (f x))
        --> this : particles.potential x * f x ^ 2 ≤ ((((S4.potential fun a => x (e0 a)) + S4.potential fun a => x (e1 a)) + S4.potential fun a => x (e2 a)) + 1 / 10 ^ 6) * f x ^ 2
        dsimp only; linarith
    rw [integral_add, integral_add, integral_add, integral_const_mul] at this
    any_goals ((try simp only [S4,pot]); fun_prop)
    --> this : … ≤ (((∫ (a : Config 13), (S4.potential fun a_1 => a (e0 a_1)) * f a ^ 2) + ∫ (a : Config 13), (S4.potential fun a_1 => a (e1 a_1)) * f a ^ 2) + ∫ (a : Config 13), (S4.potential fun a_1 => a (e2 a_1)) * f a ^ 2) + 1 / 10 ^ 6 * ∫ (a : Config 13), f a ^ 2
    rw [energy_eq w0 hf.trial, s13]
    simp only [mass_eq]
    have m4 i : S4.mass i = if i.val<2 then 1 else 10 := rfl
    simp only [Fin.sum_univ_four, m4, uE] at p0 p1 p2
    --> p0 : (∫ (x : Config 13), gradSqOf (e0 0) f x) / (2 * if ↑0 < 2 then 1 else 10) + (∫ (x : Config 13), gradSqOf (e0 1) f x) / (2 * if ↑1 < 2 then 1 else 10) + (∫ (x : Config 13), gradSqOf (e0 2) f x) / (2 * if ↑2 < 2 then 1 else 10) + (∫ (x : Config 13), gradSqOf (e0 3) f x) / (2 * if ↑3 < 2 then 1 else 10) + … ≤ -0.97968 * ∫ (x : Config 13), f x ^ 2
    --> p1 : (∫ (x : Config 13), gradSqOf (e1 0) f x) / (2 * if ↑0 < 2 then 1 else 10) + (∫ (x : Config 13), gradSqOf (e1 1) f x) / (2 * if ↑1 < 2 then 1 else 10) + (∫ (x : Config 13), gradSqOf (e1 2) f x) / (2 * if ↑2 < 2 then 1 else 10) + (∫ (x : Config 13), gradSqOf (e1 3) f x) / (2 * if ↑3 < 2 then 1 else 10) + … ≤ -0.97968 * ∫ (x : Config 13), f x ^ 2
    --> p2 : (∫ (x : Config 13), gradSqOf (e2 0) f x) / (2 * if ↑0 < 2 then 1 else 10) + (∫ (x : Config 13), gradSqOf (e2 1) f x) / (2 * if ↑1 < 2 then 1 else 10) + (∫ (x : Config 13), gradSqOf (e2 2) f x) / (2 * if ↑2 < 2 then 1 else 10) + (∫ (x : Config 13), gradSqOf (e2 3) f x) / (2 * if ↑3 < 2 then 1 else 10) + … ≤ -0.97968 * ∫ (x : Config 13), f x ^ 2
    --> ⊢ (long)
    simp [S1, moving, nuclearRepulsion, sIio, e3] at p3
    --> p3 : (∫ (x : Config 13), gradSqOf 3 f x) / 2 ≤ (10 ^ 6)⁻¹ * ∫ (x : Config 13), f x ^ 2  ⊢ (long)
    simp [e0,e1,e2,lab] at p0 p1 p2 this ⊢
    --> p0 : (∫ (x : Config 13), gradSqOf 0 f x) / 2 + (∫ (x : Config 13), gradSqOf 4 f x) / 2 + (∫ (x : Config 13), gradSqOf 7 f x) / (2 * 10) + (∫ (x : Config 13), gradSqOf 10 f x) / (2 * 10) + ∫ (x : Config 13), (S4.potential fun a => x (![0, 4, 7, 10] a)) * f x ^ 2 ≤ -(0.97968 * ∫ (x : Config 13), f x ^ 2)
    --> p1 : (∫ (x : Config 13), gradSqOf 1 f x) / 2 + (∫ (x : Config 13), gradSqOf 5 f x) / 2 + (∫ (x : Config 13), gradSqOf 8 f x) / (2 * 10) + (∫ (x : Config 13), gradSqOf 11 f x) / (2 * 10) + ∫ (x : Config 13), (S4.potential fun a => x (![1, 5, 8, 11] a)) * f x ^ 2 ≤ -(0.97968 * ∫ (x : Config 13), f x ^ 2)
    --> p2 : (∫ (x : Config 13), gradSqOf 2 f x) / 2 + (∫ (x : Config 13), gradSqOf 6 f x) / 2 + (∫ (x : Config 13), gradSqOf 9 f x) / (2 * 10) + (∫ (x : Config 13), gradSqOf 12 f x) / (2 * 10) + ∫ (x : Config 13), (S4.potential fun a => x (![2, 6, 9, 12] a)) * f x ^ 2 ≤ -(0.97968 * ∫ (x : Config 13), f x ^ 2)
    --> this : … ≤ (((∫ (a : Config 13), (S4.potential fun a_1 => a (![0, 4, 7, 10] a_1)) * f a ^ 2) + ∫ (a : Config 13), (S4.potential fun a_1 => a (![1, 5, 8, 11] a_1)) * f a ^ 2) + ∫ (a : Config 13), (S4.potential fun a_1 => a (![2, 6, 9, 12] a_1)) * f a ^ 2) + (10 ^ 6)⁻¹ * ∫ (a : Config 13), f a ^ 2
    --> ⊢ (long)
    linarith
  --> σ : Equiv.Perm (Fin 13);  hσ : ∀ (i : Fin 13), lab (σ i) = lab i;  x : Config 13;  h1 : f x ≠ 0
  --> h2 : f (x ∘ ⇑σ) ≠ 0  ⊢ σ = 1
  · ext1 i
    --> i : Fin 13  ⊢ σ i = 1 i
    refine (by decide : ∀ i j, lab i = lab j → cl i = cl j → i = j) _ i (hσ i) ?_
    --> ⊢ cl (σ i) = cl i
    by_contra k
    --> k : ¬cl (σ i) = cl i  ⊢ False
    have := far h1 h2 _ _ k
    --> this : 10 ^ 9 ≤ ‖x (σ i) - (x ∘ ⇑σ) i‖
    norm_num at this
end Up
end
end

-- Module Lower
section
noncomputable section
namespace Lo
open QM Finset Numerics
set_option maxHeartbeats 1000000
def sp (i : Fin 13) : ℕ := if i.val<7 then 0 else 1
lemma sp2 (i) : sp i<2 := by unfold sp; /-> ⊢ (if ↑i < 7 then 0 else 1) < 2 -/ split_ifs <;> omega
lemma ssp (f : ℕ → ℝ) : ∑ i, f (sp i) = 7*f 0+6*f 1 := by rw [Up.s13]; simp [sp]; /-> ⊢ f 0 + f 0 + f 0 + f 0 + f 0 + f 0 + f 0 + f 1 + f 1 + f 1 + f 1 + f 1 + f 1 = 7 * f 0 + 6 * f 1 -/ ring
def S2 (f : Fin 13 → Fin 13 → ℝ) := ∑ i, ∑ j ∈ univ.erase i, f i j
def S3 (f : Fin 13 → Fin 13 → Fin 13 → ℝ) := S2 fun i j => ∑ k ∈ (univ.erase i).erase j, f i j k
lemma S2c (f) : S2 f = S2 fun i j => f j i := sum_comm' (by simp [eq_comm])
lemma S3a (f) : S3 f = S3 fun i j k => f j i k := by rw [S3, S2c]; /-> ⊢ (S2 fun i j => ∑ k ∈ (univ.erase j).erase i, f j i k) = S3 fun i j k => f j i k -/ simp only [S3, erase_right_comm]
lemma S3b (f) : S3 f = S3 fun i j k => f i k j := by
  unfold S3 S2; refine sum_congr rfl fun i _ => ?_
  --> i : Fin 13;  x✝ : i ∈ univ
  --> ⊢ ∑ j ∈ univ.erase i, (fun i j => ∑ k ∈ (univ.erase i).erase j, f i j k) i j = ∑ j ∈ univ.erase i, (fun i j => ∑ k ∈ (univ.erase i).erase j, (fun i j k => f i k j) i j k) i j
  exact sum_comm' (by intro j k; simp only [mem_erase]; /-> j k : Fin 13  ⊢ (j ≠ i ∧ j ∈ univ) ∧ k ≠ j ∧ k ≠ i ∧ k ∈ univ ↔ (j ≠ k ∧ j ≠ i ∧ j ∈ univ) ∧ k ≠ i ∧ k ∈ univ -/ tauto)
lemma S2n {f} (h : ∀ i j, j ≠ i → 0 ≤ f i j) : 0 ≤ S2 f := sum_nonneg fun i _ => sum_nonneg fun j hj => h i j (ne_of_mem_erase hj)
lemma S2add (f g) : S2 (fun i j => f i j+g i j) = S2 f+S2 g := by simp only [S2, sum_add_distrib]
lemma S2sub (f g) : S2 (fun i j => f i j-g i j) = S2 f-S2 g := by simp only [S2, sum_sub_distrib]
lemma S2mul (f) (c : ℝ) : S2 (fun i j => f i j*c) = S2 f*c := by simp only [S2, sum_mul]
lemma S2e (f) : S2 f = ∑ i, (∑ j, f i j-f i i) := by simp [S2]
lemma S3n {f} (h : ∀ i j k, j ≠ i → k ≠ i → k ≠ j → 0 ≤ f i j k+f i k j+f j k i+f j i k+f k i j+f k j i) : 0 ≤ S3 f := by
  have : 0 ≤ S3 fun i j k => f i j k+f i k j+f j k i+f j i k+f k i j+f k j i := S2n fun i j n => sum_nonneg fun k hk => h i j k n (ne_of_mem_erase (mem_of_mem_erase hk)) (ne_of_mem_erase hk)
  have ad f g : S3 (fun i j k => f i j k+g i j k) = S3 f+S3 g := by simp only [S3, S2, sum_add_distrib]
  simp only [ad] at this
  --> this : 0 ≤ ((((S3 f + S3 fun i j k => f i k j) + S3 fun i j k => f j k i) + S3 fun i j => f j i) + S3 fun i j k => f k i j) + S3 fun i j k => f k j i
  linarith [S3a f, S3b f, S3a fun i j k => f i k j, S3b fun i j k => f j i k, S3a fun i j k => f k i j]
def GF (ψ : ℝ) (a b d : ℕ) (x y z p : Space) := fm (fun t => GA a b d t (ro (x-y)) (ro (x-z)) (ro (y-z)) (inner ℝ (uv (x-y)) (uv (x-z)))) ψ (uv (x-y)) 0 (v3 p 0 0)
def NN (ψ : ℝ) (x P : Config 13) (i j : Fin 13) := ∑ k ∈ (univ.erase i).erase j, GF ψ (sp i) (sp j) (sp k) (x i) (x j) (x k) (P i)+fm (fun t => PG (sp i) (sp j) t (ro (x i-x j))) ψ (uv (x i-x j)) 0 (v3 (P i) 0 0)+g0 (sp i) (sp j)*((2*ψ*inner ℝ (x i-x j) (P i)+2*sm (sp i)*ψ^2)/‖x i-x j‖)
lemma fm2 {A : ℕ → ℝ} (h : ∀ t, 1<t → A t = 0) (ψ u v p q r) : fm A ψ u v (v3 p q r) = A 0*ψ^2+A 1*(ψ*inner ℝ u p) := by
  rw [fm_eq]; simp (disch := omega) only [h]; ring
lemma GA0 {a b d r s w c} (t) (h : 1<t) : GA a b d t r s w c = 0 := by rw [GA, if_neg (by omega), if_neg (by omega)]
lemma PG0 {a b r} (t) (h : 1<t) : PG a b t r = 0 := by rw [PG, if_neg (by omega), if_neg (by omega)]
lemma nullN {ψ} (hψ : Test ψ) : Null fun x => S2 (NN (ψ x) x fun i => sm (sp i)•gr ψ x i) := by
  refine .sum _ fun i _ => .sum _ fun j hj => ?_
  --> i : Fin 13;  x✝ : i ∈ univ;  j : Fin 13;  hj : j ∈ univ.erase i
  --> ⊢ Null fun x => NN (ψ x) x (fun i => sm (sp i) • gr ψ x i) i j
  have n := ne_of_mem_erase hj
  --> n : j ≠ i
  refine .add (.add (.sum _ fun k hk => ?_) ?_) (.cmul (((nullC hψ n).cmul (sm (sp i))).eq fun x => by simp only [real_inner_smul_right]; ring) _)
  --> k : Fin 13;  hk : k ∈ (univ.erase i).erase j
  --> ⊢ Null fun x => GF (ψ x) (sp i) (sp j) (sp k) (x i) (x j) (x k) ((fun i => sm (sp i) • gr ψ x i) i)
  · refine (Null.sum (range 11) fun a _ => .sum (range (11-a)) fun b _ => .sum (range (11-a-b)) fun c _ => (nullM hψ n (ne_of_mem_erase (mem_of_mem_erase hk)) a (eb b) c (by unfold eb; split_ifs <;> omega)).cmul (sm (sp i)*co (81000+(((sp i*4+sp j*2+sp k)*11+a)*11+b)*11+c))).eq fun x => ?_
    --> x : Config 13  ⊢ (long)
    have e b : eb b-2=b-1 := by unfold eb; /-> ⊢ (if b = 0 then 0 else b + 1) - 2 = b - 1 -/ split_ifs <;> omega
    rw [GF, fm2 GA0]
    simp only [GA, one_ne_zero, if_true, if_false, gp, p1_eq, mul_sum, sum_mul, ← sum_add_distrib, real_inner_smul_right, dv, e]
    refine sum_congr rfl fun _ _ => sum_congr rfl fun _ _ => sum_congr rfl fun _ _ => by ring
  --> ⊢ Null fun x => fm (fun t => PG (sp i) (sp j) t (ro (x i - x j))) (ψ x) (uv (x i - x j)) 0 (v3 ((fun i => sm (sp i) • gr ψ x i) i) 0 0)
  · refine (Null.sum (range 27) fun a _ => (nullM hψ n n a 0 0 (by omega)).cmul (sm (sp i)*g1 (sp i) (sp j) a)).eq fun x => ?_
    --> x : Config 13  ⊢ (long)
    rw [fm2 PG0]
    simp only [PG, one_ne_zero, if_true, if_false, mul_sum, sum_mul, ← sum_add_distrib, real_inner_smul_right, dv, Nat.cast_zero]
    refine sum_congr rfl fun _ _ => by ring
lemma ident (ψ : ℝ) (x P : Config 13) (i j) (hj : j ∈ univ.erase i) :
    ∑ k ∈ (univ.erase i).erase j, TF ψ (sp i) (sp j) (sp k) (x i) (x j) (x k) (P i) (P j) (P k)+PF ψ (sp i) (sp j) (x i-x j) (P i) (P j)+∑ k ∈ univ.erase i, QF ψ (sp i) (sp j) (sp k) (x i-x j) (x i-x k) (P i) (P j) (P k) =
    NN ψ x P i j+kap (sp i) (sp j)*inner ℝ (P i) (P i)+(Up.qq i*Up.qq j/‖x i-x j‖*(1/2)-KK (sp i) (sp j) ‖x i-x j‖-en (sp i) (sp j))*ψ^2 := by
  obtain ⟨Z,hZ⟩ : ∃ Z : ℕ → ℝ, ∀ d v r, fm (fun t => ZA (sp i) (sp j) d t (ro (x i-x j))) ψ (uv (x i-x j)) v (v3 (P i) (P j) r) = Z d :=
    ⟨fun d => fm (fun t => ZA (sp i) (sp j) d t (ro (x i-x j))) ψ (uv (x i-x j)) 0 (v3 (P i) (P j) 0), fun d v r => by simp [fm_eq, ZA]⟩
  have c : ∑ k ∈ (univ.erase i).erase j, Z (sp k) = c3 (sp i) (sp j) 0*Z 0+c3 (sp i) (sp j) 1*Z 1 := by
    rw [sum_erase_eq_sub hj, sum_erase_eq_sub (mem_univ _), ssp]
    --> ⊢ 7 * Z 0 + 6 * Z 1 - Z (sp i) - Z (sp j) = c3 (sp i) (sp j) 0 * Z 0 + c3 (sp i) (sp j) 1 * Z 1
    unfold sp; /-> ⊢ 7 * Z 0 + 6 * Z 1 - Z (if ↑i < 7 then 0 else 1) - Z (if ↑j < 7 then 0 else 1) = c3 (if ↑i < 7 then 0 else 1) (if ↑j < 7 then 0 else 1) 0 * Z 0 + c3 (if ↑i < 7 then 0 else 1) (if ↑j < 7 then 0 else 1) 1 * Z 1 -/ split_ifs <;> norm_num [c3, cn] <;> ring
  have q : Up.qq i*Up.qq j = if sp i=sp j then 1 else -1 := by
    simp only [Up.qq, sp, (by decide : ∀ i, Up.lab i<2 ↔ i.val<7)]; /-> ⊢ ((if ↑i < 7 then -1 else 1) * if ↑j < 7 then -1 else 1) = if (if ↑i < 7 then 0 else 1) = if ↑j < 7 then 0 else 1 then 1 else -1 -/ split_ifs <;> first | omega | contradiction | norm_num
  rw [← sum_erase_add _ _ hj]
  --> ⊢ … + (∑ x_1 ∈ (univ.erase i).erase j, QF ψ (sp i) (sp j) (sp x_1) (x i - x j) (x i - x x_1) (P i) (P j) (P x_1) + QF ψ (sp i) (sp j) (sp j) (x i - x j) (x i - x j) (P i) (P j) (P j)) = …
  simp only [TF, PF, QF, NN, GF, TA, PC, sum_range_succ, sum_range_zero, zero_add, fm_add, fm_sub, fm_mul, hZ, fm2 GA0, fm2 PG0, sum_add_distrib, sum_sub_distrib, c, q, uv_sq]
  ring
lemma point (h : Defs.Facts) (h3 : Cube) (h2 : Pair.Facts) (ψ : ℝ) (x P : Config 13) (hx : ∀ i j, i ≠ j → x i ≠ x j) :
    EE*ψ^2 ≤ S2 (NN ψ x P)+∑ i, inner ℝ (P i) (P i)+particles.potential x*ψ^2 := by
  obtain ⟨hQ,hK,hk,hc,-⟩ := h
  --> hQ : ∀ a < 2, ∀ l < 6, psd 80 fun i j => co (qo a l i j);  hK : psd 20 fun i j => kc i j
  --> hk : ∀ a < 2, ∑ b ∈ range 2, cn b * kap a b - kap a a ≤ 1;  hc : ∀ a < 2, ∀ b < 2, 0 ≤ cq a b
  have T := S3n (f := fun i j k => TF ψ (sp i) (sp j) (sp k) (x i) (x j) (x k) (P i) (P j) (P k)) fun i j k a b c => tri h3 ψ (sp2 i) (sp2 j) (sp2 k) _ _ _ _ _ _ (hx _ _ a.symm) (hx _ _ b.symm) (hx _ _ c.symm)
  --> T : 0 ≤ S3 fun i j k => TF ψ (sp i) (sp j) (sp k) (x i) (x j) (x k) (P i) (P j) (P k)
  have B := S2n fun i j n => pairp h2 (sp2 i) (sp2 j) (hc _ (sp2 i) _ (sp2 j)) ψ (x i) (x j) (P i) (P j) (hx _ _ n.symm)
  --> B : 0 ≤ S2 fun i j => PF ψ (sp i) (sp j) (x i - x j) (P i) (P j) + PF ψ (sp j) (sp i) (x j - x i) (P j) (P i)
  rw [S2add, ← S2c fun i j => PF ψ (sp i) (sp j) (x i-x j) (P i) (P j)] at B
  --> B : 0 ≤ (S2 fun i j => …) + S2 fun i j => PF ψ (sp i) (sp j) (x i - x j) (P i) (P j)
  have Q : 0 ≤ S2 _ := sum_nonneg fun i _ => qpos (hQ _ (sp2 i)) (univ.erase i) sp sp2 ψ (P i) (fun j => x i-x j) P
  --> Q : 0 ≤ S2 fun i j => ∑ k ∈ univ.erase i, QF ψ (sp i) (sp j) (sp k) (x i - x j) (x i - x k) (P i) (P j) (P k)
  have I : S2 _ = S2 _ := sum_congr rfl fun i _ => sum_congr rfl (ident ψ x P i)
  simp only [S2add, S2mul, S2sub] at I
  have V : S2 (fun i j => Up.qq i*Up.qq j/‖x i-x j‖) = 2*particles.potential x := by rw [Up.pot2, S2e]; simp; /-> ⊢ ∑ x_1, ∑ j, Up.qq x_1 * Up.qq j / ‖x x_1 - x j‖ = 2 * ((∑ x_1, ∑ j, Up.qq x_1 * Up.qq j / ‖x x_1 - x j‖) / 2) -/ ring
  have k : S2 (fun i j => kap (sp i) (sp j)*inner ℝ (P i) (P i)) ≤ ∑ i, inner ℝ (P i) (P i) := sum_le_sum fun i _ => by
    --> i : Fin 13;  x✝ : i ∈ univ
    --> ⊢ ∑ j ∈ univ.erase i, (fun i j => kap (sp i) (sp j) * inner ℝ (P i) (P i)) i j ≤ inner ℝ (P i) (P i)
    rw [← sum_mul, sum_erase_eq_sub (mem_univ _), ssp]
    --> ⊢ (7 * kap (sp i) 0 + 6 * kap (sp i) 1 - kap (sp i) (sp i)) * inner ℝ (P i) (P i) ≤ inner ℝ (P i) (P i)
    exact mul_le_of_le_one_left real_inner_self_nonneg (by simpa [sum_range_succ, cn] using hk _ (sp2 i))
  have E : EE ≤ S2 (fun i j => KK (sp i) (sp j) ‖x i-x j‖)+S2 fun i j => en (sp i) (sp j) := by
    have e a : ∑ k ∈ range 100, kw a a k = KK a a 0 := by simp [KK]
    simp only [S2e, sum_sub_distrib, sub_self, norm_zero, EE, e, ssp (en _)]
    --> ⊢ ∑ x ∈ range 2, cn x * (∑ b ∈ range 2, cn b * en x b - en x x - KK x x 0) ≤ ∑ x_1, ∑ j, KK (sp x_1) (sp j) ‖x x_1 - x j‖ - ∑ x, KK (sp x) (sp x) 0 + (∑ x, (7 * en (sp x) 0 + 6 * en (sp x) 1) - ∑ x, en (sp x) (sp x))
    rw [ssp fun a => KK a a 0, ssp fun a => en a a, ssp fun a => 7*en a 0+6*en a 1]
    --> ⊢ … ≤ … - (7 * KK 0 0 0 + 6 * KK 1 1 0) + (7 * (7 * en 0 0 + 6 * en 0 1) + 6 * (7 * en 1 0 + 6 * en 1 1) - (7 * en 0 0 + 6 * en 1 1))
    have := kpos hK sp sp2 x
    --> this : 0 ≤ ∑ i, ∑ j, KK (sp i) (sp j) ‖x i - x j‖
    simp [sum_range_succ, cn]; /-> ⊢ 7 * (7 * en 0 0 + 6 * en 0 1 - en 0 0 - KK 0 0 0) + 6 * (7 * en 1 0 + 6 * en 1 1 - en 1 1 - KK 1 1 0) ≤ … -/ linarith
  rw [V] at I; unfold S3 at T
  --> T : 0 ≤ S2 fun i j => ∑ k ∈ (univ.erase i).erase j, (fun i j k => …) i j k
  linarith [mul_le_mul_of_nonneg_right E (sq_nonneg ψ)]
theorem lower (h : Defs.Facts) (h3 : Tri.Facts) (h2 : Pair.Facts) : EE ≤ quantity := by
  refine Up.reg.le_groundEnergy_iff.2 fun ψ hψ _ => ?_
  --> ψ : (Fin 13 → Space) → ℝ;  hψ : Test ψ;  x✝ : particles.Allowed ψ
  --> ⊢ EE * ∫ (x : Fin 13 → Space), ψ x ^ 2 ≤ particles.energy ψ
  obtain ⟨n1,n2⟩ := nullN hψ
  --> n1 : Integrable (fun x => S2 (NN (ψ x) x fun i => sm (sp i) • gr ψ x i)) volume
  --> n2 : ∫ (x : Config 13), (fun x => S2 (NN (ψ x) x fun i => sm (sp i) • gr ψ x i)) x = 0
  have w := Up.reg.weight
  --> w : Weight particles.potential
  have i : Integrable fun x => kinetic particles.mass ψ x+particles.potential x*ψ x^2 := by fun_prop
  rw [← zero_add (particles.energy ψ), ← n2, Particles.energy, ← integral_add n1 i, ← integral_const_mul]
  --> ⊢ ∫ (a : Fin 13 → Space), EE * ψ a ^ 2 ≤ ∫ (a : Config 13), S2 (NN (ψ a) a fun i => sm (sp i) • gr ψ a i) + (kinetic particles.mass ψ a + particles.potential a * ψ a ^ 2)
  refine integral_mono_ae (by fun_prop) (n1.add i) ?_
  --> ⊢ (fun a => EE * ψ a ^ 2) ≤ᵐ[volume] fun a => …
  filter_upwards [ae_distinct] with x hx
  --> x : Fin 13 → Space;  hx : ∀ (i j : Fin 13), i ≠ j → x i ≠ x j
  --> ⊢ EE * ψ x ^ 2 ≤ S2 (NN (ψ x) x fun i => sm (sp i) • gr ψ x i) + (kinetic particles.mass ψ x + particles.potential x * ψ x ^ 2)
  refine (point h (cube h3) h2 (ψ x) x (fun i => sm (sp i)•gr ψ x i) hx).trans ?_
  --> ⊢ … + ∑ i, inner ℝ (sm (sp i) • gr ψ x i) (sm (sp i) • gr ψ x i) + particles.potential x * ψ x ^ 2 ≤ S2 (NN (ψ x) x fun i => sm (sp i) • gr ψ x i) + …
  rw [add_assoc, kinetic_eq]
  --> ⊢ … + (… + particles.potential x * ψ x ^ 2) ≤ … + (∑ i, gradSqOf i ψ x / (2 * particles.mass i) + particles.potential x * ψ x ^ 2)
  refine add_le_add le_rfl (add_le_add (sum_le_sum fun i _ => ?_) le_rfl)
  --> i : Fin 13;  x✝ : i ∈ univ
  --> ⊢ inner ℝ (sm (sp i) • gr ψ x i) (sm (sp i) • gr ψ x i) ≤ gradSqOf i ψ x / (2 * particles.mass i)
  have e : gradSqOf i ψ x = inner ℝ (gr ψ x i) (gr ψ x i) := by simp only [ip3, gradSqOf, gr, Fin.sum_univ_three, sq]
  have := real_inner_self_nonneg (x := gr ψ x i)
  --> this : 0 ≤ inner ℝ (gr ψ x i) (gr ψ x i)
  simp only [e, real_inner_smul_left, real_inner_smul_right, Up.mass_eq, sp, (by decide : ∀ i, Up.lab i<2 ↔ i.val<7)]
  --> ⊢ sm (if ↑i < 7 then 0 else 1) * (sm (if ↑i < 7 then 0 else 1) * inner ℝ (gr ψ x i) (gr ψ x i)) ≤ inner ℝ (gr ψ x i) (gr ψ x i) / (2 * if ↑i < 7 then 1 else 10)
  split_ifs <;> norm_num only [sm, if_true, if_false] <;> linarith
end Lo
end
end

-- Module Main
def Main.Facts : Prop :=
  ((-(6.1181 : ℝ)) ≤ (Numerics.«EE»)) ∧
  True
theorem Facts.Defs (h : _root_.Facts) : Defs.Facts :=
  ⟨h.1, h.2.1, h.2.2.1, h.2.2.2.1, trivial⟩
theorem Facts.Tri (h : _root_.Facts) : Tri.Facts := …  -- left out, as it's much like another proof
theorem Facts.Pair (h : _root_.Facts) : Pair.Facts := …  -- left out, as it's much like another proof
theorem Facts.Upper (h : _root_.Facts) : Upper.Facts := …  -- left out, as it's much like another proof
theorem Facts.Main (h : _root_.Facts) : Main.Facts :=
  ⟨h.2.2.2.2.2.2.2.2.2.2.2.2.2.2.2.2.2.1, trivial⟩
section
theorem main : Facts → Claim (-6.1181) ∧ ¬Claim (-2.93903) := fun h =>
  ⟨le_trans h.Main.1 (Lo.lower h.Defs h.Tri h.Pair), not_le.2 (Up.upper h.Upper)⟩
end
```
